# BeBH₃⁺: inverse square: bounds proved in Lean

## Problem

I want rigorous lower and upper bounds on the electrons' inverse square distance from a nucleus in the ground state of the cluster BeBH₃⁺. That is the mean of Σ 1/rᵢ², where rᵢ is electron i's distance from the hydrogen nucleus at (-0.541, 0.087, 1.955), in bohr⁻². The Hamiltonian is the nonrelativistic Coulomb one, with fixed point nuclei, whose positions the Lean file below gives in bohr. If the lowest level is degenerate, I want the least value over its real wave functions.

## Result

The exact value is between 0 and 211.8610.

## The claim in Lean 4

```lean
import Mathlib

open MeasureTheory

abbrev Space := EuclideanSpace ℝ (Fin 3)

/-- `N` quantum particles: their masses, their potential energy, and a condition on their wave function. -/
structure Particles (N : ℕ) where
  mass : Fin N → ℝ
  potential : (Fin N → Space) → ℝ
  Allowed : ((Fin N → Space) → ℝ) → Prop

def Particles.IsState {N : ℕ} (S : Particles N) (ψ : (Fin N → Space) → ℝ) : Prop :=
  ContDiff ℝ (⊤ : ℕ∞) ψ ∧ HasCompactSupport ψ ∧ S.Allowed ψ ∧ ∫ x, ψ x ^ 2 = 1

noncomputable def kinetic {N : ℕ} (mass : Fin N → ℝ) (ψ : (Fin N → Space) → ℝ)
    (x : Fin N → Space) : ℝ :=
  ∑ i, ∑ k, fderiv ℝ ψ x (Pi.single i (EuclideanSpace.single k 1)) ^ 2 / (2 * mass i)

noncomputable def Particles.energy {N : ℕ} (S : Particles N) (ψ : (Fin N → Space) → ℝ) : ℝ :=
  ∫ x, (kinetic S.mass ψ x + S.potential x * ψ x ^ 2)

noncomputable def Particles.groundEnergy {N : ℕ} (S : Particles N) : ℝ :=
  sInf (S.energy '' {ψ | S.IsState ψ})

/-- The Pauli principle for electrons, of which the first `up` have spin up and the rest spin down. -/
def Pauli {N : ℕ} (up : ℕ) (ψ : (Fin N → Space) → ℝ) : Prop :=
  ∀ i j : Fin N, i ≠ j → (i.val < up ↔ j.val < up) → ∀ x, ψ (x ∘ Equiv.swap i j) = -ψ x

/-- The Coulomb energy of electrons at `x`, among nuclei given as (charge, position). -/
noncomputable def coulomb {N : ℕ} (nuclei : List (ℝ × Space)) (x : Fin N → Space) : ℝ :=
  ∑ i, ((∑ j ∈ Finset.Iio i, 1 / ‖x i - x j‖) - (nuclei.map fun n => n.1 / ‖x i - n.2‖).sum)

/-- The Coulomb repulsion of the nuclei, with each pair counted once. -/
noncomputable def nuclearRepulsion : List (ℝ × Space) → ℝ
  | [] => 0
  | n :: rest => (rest.map fun m => n.1 * m.1 / ‖n.2 - m.2‖).sum + nuclearRepulsion rest

/-- `N` electrons, `up` of them with spin up, among fixed nuclei. -/
noncomputable def molecule (N up : ℕ) (nuclei : List (ℝ × Space)) : Particles N where
  mass _ := 1
  potential x := coulomb nuclei x + nuclearRepulsion nuclei
  Allowed := Pauli up

/-- The same particles, with a further condition on their wave function. -/
def Particles.restrict {N : ℕ} (S : Particles N) (P : ((Fin N → Space) → ℝ) → Prop) : Particles N :=
  { S with Allowed := fun ψ => S.Allowed ψ ∧ P ψ }

/-- The same particles, with `V` added to their potential energy. -/
def Particles.perturb {N : ℕ} (S : Particles N) (V : (Fin N → Space) → ℝ) : Particles N :=
  { S with potential := fun x => S.potential x + V x }

/-- The energy levels, by the min-max principle. They are counted from 0, with multiplicity. -/
noncomputable def Particles.level {N : ℕ} (S : Particles N) (k : ℕ) : ℝ :=
  sInf {E | ∃ ψ : Fin (k + 1) → (Fin N → Space) → ℝ, ∀ c : Fin (k + 1) → ℝ, ∑ a, c a ^ 2 = 1 →
    S.IsState (∑ a, c a • ψ a) ∧ S.energy (∑ a, c a • ψ a) ≤ E}

noncomputable def mean {N : ℕ} (f ψ : (Fin N → Space) → ℝ) : ℝ :=
  ∫ x, f x * ψ x ^ 2

/-- The value of `A` in the ground state, or its least value if there are several: the lower limit of
`A ψ` as the energy of `ψ` tends to the lowest. -/
noncomputable def Particles.groundValue {N : ℕ} (S : Particles N) (A : ((Fin N → Space) → ℝ) → ℝ) : ℝ :=
  sSup {a | ∃ ε > 0, ∀ ψ, S.IsState ψ → S.energy ψ ≤ S.groundEnergy + ε → a ≤ A ψ}

noncomputable def nuclei : List (ℝ × Space) :=
  [(5, !₂[-0.135, -1.175, 0]), (4, !₂[0.226, 2.221, 0]), (1, !₂[-0.541, 0.087, -1.955]),
   (1, !₂[-0.541, 0.087, 1.955]), (1, !₂[0.852, -3.178, 0])]

noncomputable def quantity : ℝ :=
  (molecule 11 6 nuclei).groundValue (mean fun x => ∑ i, 1 / ‖x i - !₂[-0.541, 0.087, 1.955]‖ ^ 2)

def Claim (bound : ℝ) : Prop :=
  bound ≤ quantity
```

No numerical facts are assumed, so `Facts` below is just `True`.

## Proof

Comments that start with `-->` or `/->` are Lean's own output: what is new in the first goal and its hypotheses before the next tactic, apart from very long entries. In them, … is a subterm that hasn't changed since that goal or hypothesis was last shown.

```lean
set_option maxHeartbeats 1000000
set_option maxRecDepth 20000
noncomputable section
open Filter Topology
abbrev X := Fin 11 → Space
instance : (volume : Measure X).IsAddHaarMeasure := Measure.pi.isAddHaarMeasure _
def ee (i : Fin 11) (k : Fin 3) : X := Pi.single i (EuclideanSpace.single k 1)
def D (i : Fin 11) (k : Fin 3) (u : X → ℝ) (x : X) := fderiv ℝ u x (ee i k)
abbrev Sm (u : X → ℝ) := ContDiff ℝ (⊤:ℕ∞) u
structure T (u : X → ℝ) : Prop where
  s : Sm u
  c : HasCompactSupport u
def kk (i : Fin 11) (u : X → ℝ) (x : X) := ∑ k, D i k u x ^ 2
variable {u f g : X → ℝ} {i : Fin 11} {k : Fin 3} {x : X}
lemma df (h : Sm u) : Differentiable ℝ u := h.differentiable (by simp)
lemma cD (h : Sm u) : Continuous (D i k u) := (h.continuous_fderiv (by simp)).clm_apply continuous_const
lemma Dmul (h : Sm f) (g : Sm u) : D i k (fun x => f x*u x) x = f x*D i k u x+u x*D i k f x := by
  simp [D, fderiv_fun_mul (df h x) (df g x)]
lemma Dz (h : x ∉ tsupport u) : D i k u x=0 := by simp [D, fderiv_of_notMem_tsupport ℝ h]
lemma T.mul (h : T u) (g : Sm f) : T (fun x => f x*u x) := ⟨g.mul h.s,h.c.mul_left⟩
lemma T.int (h : T u) (c : Continuous f) (z : ∀ x, u x=0 → (∀ i k, D i k u x=0) → f x=0) : Integrable f :=
  c.integrable_of_hasCompactSupport (HasCompactSupport.intro h.c fun x hx => z x (image_eq_zero_of_notMem_tsupport hx) fun _ _ => Dz hx)
lemma T.w (h : T u) (c : Continuous f) : Integrable (fun x => f x*u x^2) :=
  h.int (c.mul (h.s.continuous.pow 2)) (by intros; /-> x✝ : X;  a✝¹ : u x✝ = 0;  a✝ : ∀ (i : Fin 11) (k : Fin 3), D i k u x✝ = 0  ⊢ f x✝ * u x✝ ^ 2 = 0 -/ simp [*])
def I (f : X → ℝ) (a : ℝ) := Integrable f ∧ ∫ x, f x=a
lemma ii (h : Integrable f) : I f (∫ x, f x) := ⟨h,rfl⟩
lemma I.add {a b} (h : I f a) (j : I g b) : I (fun x => f x+g x) (a+b) := ⟨h.1.add j.1,by rw [integral_add h.1 j.1,h.2,j.2]⟩
lemma I.sub {a b} (h : I f a) (j : I g b) : I (fun x => f x-g x) (a-b) := ⟨h.1.sub j.1,by rw [integral_sub h.1 j.1,h.2,j.2]⟩
lemma I.mul {a} (h : I f a) (c : ℝ) : I (fun x => c*f x) (c*a) := ⟨h.1.const_mul c,by rw [integral_const_mul,h.2]⟩
lemma I.sum {ι} [Fintype ι] {f : ι → X → ℝ} {a : ι → ℝ} (h : ∀ i, I (f i) (a i)) : I (fun x => ∑ i,f i x) (∑ i,a i) := …  -- left out, as it's much like another proof
lemma I.ae {a b} (h : I f a) (j : I g b) (l : ∀ᵐ x, f x≤g x) : a≤b := by
  rw [←h.2,←j.2]; exact integral_mono_ae h.1 j.1 l
lemma I.le {a b} (h : I f a) (j : I g b) (l : ∀ x, f x≤g x) : a≤b := h.ae j (.of_forall l)
lemma I.eq {a} (h : I f a) (l : ∀ x, f x=g x) : I g a := funext l ▸ h
def N (u : X → ℝ) := ∫ x,u x^2
def K (i : Fin 11) (u : X → ℝ) := ∫ x,kk i u x
lemma N0 : 0≤N u := integral_nonneg fun _ => sq_nonneg _
lemma K0 : 0≤K i u := integral_nonneg fun _ => Finset.sum_nonneg fun _ _ => sq_nonneg _
lemma T.n (h : T u) : I (fun x => u x^2) (N u) := ii (h.int (h.s.continuous.pow 2) (by intros; /-> x✝ : X;  a✝¹ : u x✝ = 0;  a✝ : ∀ (i : Fin 11) (k : Fin 3), D i k u x✝ = 0  ⊢ u x✝ ^ 2 = 0 -/ simp [*]))
lemma T.kin (h : T u) (i) : I (kk i u) (K i u) := ii (h.int (continuous_finset_sum _ fun _ _ => (cD h.s).pow 2) (by intros; /-> x✝ : X;  a✝¹ : u x✝ = 0;  a✝ : ∀ (i : Fin 11) (k : Fin 3), D i k u x✝ = 0  ⊢ kk i u x✝ = 0 -/ simp [kk, *]))
lemma T.d (h : T u) (i k) : I (D i k u) 0 := by
  have a : Integrable (D i k u) := h.int (cD h.s) (by intros; /-> x✝ : X;  a✝¹ : u x✝ = 0;  a✝ : ∀ (i : Fin 11) (k : Fin 3), D i k u x✝ = 0  ⊢ D i k u x✝ = 0 -/ simp [*])
  refine ⟨a,?_⟩
  --> ⊢ ∫ (x : X), D i k u x = 0
  have := integral_mul_fderiv_eq_neg_fderiv_mul_of_integrable (μ:=volume) (f:=fun _ : X => (1:ℝ)) (g:=u) (v:=ee i k) (by simp) (by simp only [one_mul]; exact a) (by simpa using h.int h.s.continuous (by tauto)) (by intros; fun_prop) (fun x _ => df h.s x)
  --> this : ∫ (x : X), 1 * (fderiv ℝ u x) (ee i k) = -∫ (x : X), (fderiv ℝ (fun x => 1) x) (ee i k) * u x
  simpa [D] using this
lemma Dline (h : Sm u) {d} (e : HasDerivAt (fun t : ℝ => u (x+t•ee i k)) d 0) : D i k u x=d :=
  ((df h x).hasFDerivAt.hasLineDerivAt (ee i k)).unique e
structure Co (i : Fin 11) (y : X → Space) : Prop where
  s : ContDiff ℝ (⊤:ℕ∞) y
  l : ∀ x k (t:ℝ), y (x+t•ee i k)=y x+t•EuclideanSpace.single k 1
lemma co (i c) : Co i (fun x => x i-c) := ⟨by fun_prop,by intros; simp [ee]; abel⟩
lemma co2 {j} (h : j≠i) : Co i (fun x => x i-x j) := ⟨by fun_prop,by intros; simp [ee,h]; abel⟩
structure Ra (v w : ℝ → ℝ) : Prop where
  s : ∀ s, 0 ≤ s → ContDiffAt ℝ (⊤:ℕ∞) v s
  d : ∀ s, 0 ≤ s → HasDerivAt v (w s) s
variable {y : X → Space} {v w : ℝ → ℝ}
lemma Ra.sm (r : Ra v w) (c : Co i y) : Sm (fun x => v (‖y x‖^2)) :=
  contDiff_iff_contDiffAt.2 fun x => (r.s _ (sq_nonneg _)).comp x (c.s.norm_sq ℝ).contDiffAt
lemma Ra.dd (r : Ra v w) (c : Co i y) : D i k (fun x => v (‖y x‖^2)) x=2*w (‖y x‖^2)*y x k := by
  apply Dline (r.sm c)
  --> ⊢ HasDerivAt (fun t => v (‖y (x + t • ee i k)‖ ^ 2)) (2 * w (‖y x‖ ^ 2) * (y x).ofLp k) 0
  simp only [c.l]
  --> ⊢ HasDerivAt (fun t => v (‖y x + t • EuclideanSpace.single k 1‖ ^ 2)) (2 * w (‖y x‖ ^ 2) * (y x).ofLp k) 0
  have a := (((hasDerivAt_id (0:ℝ)).smul_const (EuclideanSpace.single k (1:ℝ))).const_add (y x)).norm_sq
  --> a : HasDerivAt (fun x_1 => ‖y x + id x_1 • EuclideanSpace.single k 1‖ ^ 2) (2 * inner ℝ (y x + id 0 • EuclideanSpace.single k 1) (1 • EuclideanSpace.single k 1)) 0
  refine (HasDerivAt.comp (0:ℝ) (r.d _ (sq_nonneg ‖y x+id (0:ℝ)•EuclideanSpace.single k (1:ℝ)‖)) a).congr_deriv ?_
  --> ⊢ w (‖y x + id 0 • EuclideanSpace.single k 1‖ ^ 2) * (2 * inner ℝ (y x + id 0 • EuclideanSpace.single k 1) (1 • EuclideanSpace.single k 1)) = 2 * w (‖y x‖ ^ 2) * (y x).ofLp k
  simp [EuclideanSpace.inner_single_right]; /-> ⊢ w (‖y x‖ ^ 2) * (2 * (y x).ofLp k) = 2 * w (‖y x‖ ^ 2) * (y x).ofLp k -/ ring
lemma ns (z : Space) : ‖z‖^2=z 0^2+z 1^2+z 2^2 := by simp [EuclideanSpace.norm_sq_eq,Fin.sum_univ_three]
lemma field (h : T u) (r : Ra v w) (c : Co i y) : ∃ g, I g (K i u) ∧ ∀ x, (3*v (‖y x‖^2)+‖y x‖^2*(2*w (‖y x‖^2)-v (‖y x‖^2)^2))*u x^2≤g x := by
  have s (k) : Sm (fun x => y x k) := contDiff_euclidean.1 c.s k
  have d (k x) : D i k (fun x => y x k) x=1 := by
    apply Dline (s k); /-> ⊢ HasDerivAt (fun t => (y (x + t • ee i k)).ofLp k) 1 0 -/ simpa [c.l] using (hasDerivAt_id' (0:ℝ)).const_add (y x k)
  have a := (h.kin i).add (I.sum fun k => (((h.mul h.s).mul (s k)).mul (r.sm c)).d i k)
  --> a : I (fun x => kk i u x + ∑ i_1, D i i_1 (fun x => v (‖y x‖ ^ 2) * ((y x).ofLp i_1 * (u x * u x))) x) (K i u + ∑ i, 0)
  rw [Finset.sum_const_zero,add_zero] at a
  --> a : I (fun x => kk i u x + ∑ i_1, D i i_1 (fun x => v (‖y x‖ ^ 2) * ((y x).ofLp i_1 * (u x * u x))) x) (K i u)
  refine ⟨_,a,fun x => ?_⟩
  --> x : X  ⊢ … ≤ kk i u x + ∑ i_1, D i i_1 (fun x => v (‖y x‖ ^ 2) * ((y x).ofLp i_1 * (u x * u x))) x
  simp only [Dmul (r.sm c) ((s _).mul (h.s.mul h.s)),Dmul (s _) (h.s.mul h.s),Dmul h.s h.s,d,r.dd c,kk,Fin.sum_univ_three]
  generalize v _=V; generalize w _=W
  --> V W : ℝ  ⊢ (long)
  rw [ns]
  have b (k) := sq_nonneg (D i k u x+V*y x k*u x)
  --> b : ∀ (k : Fin 3), 0 ≤ (D i k u x + V * (y x).ofLp k * u x) ^ 2  ⊢ (long)
  linarith [b 0,b 1,b 2]
lemma fat {F : ℕ → X → ℝ} {B : ℝ} (m : Measurable f) (p : ∀ x,0≤f x) (a : ∀ n,Integrable (F n)) (z : ∀ n x,0≤F n x) (b : ∀ n,∫ x,F n x≤B) (t : ∀ x,Tendsto (F · x) atTop (𝓝 (f x))) : Integrable f ∧ ∫ x,f x≤B := by
  have l : ∫⁻ x,ENNReal.ofReal (f x) ≤ ENNReal.ofReal B := by
    have e := lintegral_liminf_le' (u:=atTop) (fun n => (a n).aemeasurable.ennreal_ofReal)
    --> e : ∫⁻ (a : X), liminf (fun i => ENNReal.ofReal (F i a)) atTop ∂volume ≤ liminf (fun i => ∫⁻ (a : X), ENNReal.ofReal (F i a) ∂volume) atTop
    simp only [fun x => (ENNReal.tendsto_ofReal (t x)).liminf_eq] at e
    --> e : ∫⁻ (a : X), ENNReal.ofReal (f a) ∂volume ≤ liminf (fun i => ∫⁻ (a : X), ENNReal.ofReal (F i a) ∂volume) atTop
    refine e.trans (liminf_le_of_frequently_le' (.of_forall fun n => ?_))
    --> n : ℕ  ⊢ ∫⁻ (a : X), ENNReal.ofReal (F n a) ∂volume ≤ ENNReal.ofReal B
    rw [←ofReal_integral_eq_lintegral_ofReal (a n) (.of_forall (z n))]
    --> ⊢ ENNReal.ofReal (∫ (x : X), F n x ∂volume) ≤ ENNReal.ofReal B
    exact ENNReal.ofReal_le_ofReal (b n)
  have j : Integrable f := ⟨m.aestronglyMeasurable,(hasFiniteIntegral_iff_ofReal (.of_forall p)).2 (l.trans_lt (by simp))⟩
  rw [←ofReal_integral_eq_lintegral_ofReal j (.of_forall p)] at l
  --> l : ENNReal.ofReal (∫ (x : X), f x) ≤ ENNReal.ofReal B
  exact ⟨j,(ENNReal.ofReal_le_ofReal_iff ((integral_nonneg (z 0)).trans (b 0))).1 l⟩
def PP (a : ℝ) (v w : ℝ → ℝ) (s : ℝ) := (3-2*a)*v s+2*s*w s-s*v s^2
lemma hard (h : T u) (r : Ra v w) (c : Co i y) (a : ℝ) (a0 : 0<a) (a1 : 0<a-a^2) (p : ∀ s,0 ≤ s → 0≤v s) {b} (j : I (fun x => PP a v w (‖y x‖^2)*u x^2) b) : ∃ z,I (fun x => 1/‖y x‖^2*u x^2) z ∧ (a-a^2)*z+b≤K i u := by
  have cy := c.s.continuous
  --> cy : Continuous y
  have cu := h.s.continuous
  --> cu : Continuous u
  have J (e:ℝ) (he:0<e) := h.w (f:=fun x => ‖y x‖^2/(‖y x‖^2+e)^2) (by fun_prop (disch := intros; /-> e : ℝ;  he : 0 < e;  x✝ : X  ⊢ (‖y x✝‖ ^ 2 + e) ^ 2 ≠ 0 -/ positivity))
  --> J : ∀ (e : ℝ), 0 < e → Integrable (fun x => ‖y x‖ ^ 2 / (‖y x‖ ^ 2 + e) ^ 2 * u x ^ 2) volume
  have B (e:ℝ) (he:0<e) : ∫ x,‖y x‖^2/(‖y x‖^2+e)^2*u x^2≤(K i u-b)/(a-a^2) := by
    have R : Ra (fun s => a/(s+e)+v s) (fun s => -a/(s+e)^2+w s) := ⟨fun s hs => ContDiffAt.add (by fun_prop (disch := positivity)) (r.s s hs),fun s hs => (((hasDerivAt_const s a).div ((hasDerivAt_id' s).add_const e) (by positivity)).add (r.d s hs)).congr_deriv (by simp)⟩
    obtain ⟨g,G,l⟩ := field h R c
    --> g : X → ℝ;  G : I g (K i u)
    --> l : ∀ (x : X), (3 * (a / (‖y x‖ ^ 2 + e) + v (‖y x‖ ^ 2)) + ‖y x‖ ^ 2 * (2 * (-a / (‖y x‖ ^ 2 + e) ^ 2 + w (‖y x‖ ^ 2)) - (a / (‖y x‖ ^ 2 + e) + v (‖y x‖ ^ 2)) ^ 2)) * u x ^ 2 ≤ g x
    have := (((ii (J e he)).mul (a-a^2)).add j).le G fun x => by
      --> x : X
      --> ⊢ (a - a ^ 2) * (‖y x‖ ^ 2 / (‖y x‖ ^ 2 + e) ^ 2 * u x ^ 2) + PP a v w (‖y x‖ ^ 2) * u x ^ 2 ≤ g x
      refine le_trans ?_ (l x)
      --> ⊢ … ≤ (3 * (a / (‖y x‖ ^ 2 + e) + v (‖y x‖ ^ 2)) + ‖y x‖ ^ 2 * (2 * (-a / (‖y x‖ ^ 2 + e) ^ 2 + w (‖y x‖ ^ 2)) - (a / (‖y x‖ ^ 2 + e) + v (‖y x‖ ^ 2)) ^ 2)) * u x ^ 2
      rw [←mul_assoc,←add_mul]
      --> ⊢ ((a - a ^ 2) * (‖y x‖ ^ 2 / (‖y x‖ ^ 2 + e) ^ 2) + PP a v w (‖y x‖ ^ 2)) * u x ^ 2 ≤ …
      refine mul_le_mul_of_nonneg_right ?_ (sq_nonneg _)
      --> ⊢ … + PP a v w (‖y x‖ ^ 2) ≤ … + …
      have hs := sq_nonneg ‖y x‖
      --> hs : 0 ≤ ‖y x‖ ^ 2
      generalize ‖y x‖^2=s at hs ⊢
      --> s : ℝ;  hs : 0 ≤ s
      --> ⊢ (a - a ^ 2) * (s / (s + e) ^ 2) + PP a v w s ≤ 3 * (a / (s + e) + v s) + s * (2 * (-a / (s + e) ^ 2 + w s) - (a / (s + e) + v s) ^ 2)
      have := p s hs
      --> this : 0 ≤ v s
      refine (le_add_of_nonneg_right (show 0≤3*a*e/(s+e)^2+2*a*v s*e/(s+e) by positivity)).trans_eq ?_
      --> ⊢ … + (3 * a * e / (s + e) ^ 2 + 2 * a * v s * e / (s + e)) = …
      unfold PP; field_simp; /-> ⊢ a * (1 - a) * s + (s + e) ^ 2 * ((3 - a * 2) * v s + s * 2 * w s - s * v s ^ 2) + a * e * (3 + (s + e) * 2 * v s) = (s + e) * 3 * (a + (s + e) * v s) + s * (2 * (-a + (s + e) ^ 2 * w s) - (a + (s + e) * v s) ^ 2) -/ ring
    --> this : ((a - a ^ 2) * ∫ (x : X), ‖y x‖ ^ 2 / (‖y x‖ ^ 2 + e) ^ 2 * u x ^ 2) + b ≤ K i u
    rw [le_div_iff₀ a1]; /-> ⊢ (∫ (x : X), ‖y x‖ ^ 2 / (‖y x‖ ^ 2 + e) ^ 2 * u x ^ 2) * (a - a ^ 2) ≤ K i u - b -/ linarith
  have F := fat (f:=fun x => 1/‖y x‖^2*u x^2) (by fun_prop) (by intros; positivity) (fun n => J (1/(n+1)) (by positivity)) (by intros; positivity) (fun n => B _ (by positivity)) (fun x => by
    --> x : X
    --> ⊢ Tendsto (fun x_1 => ‖y x‖ ^ 2 / (‖y x‖ ^ 2 + 1 / (↑x_1 + 1)) ^ 2 * u x ^ 2) atTop (𝓝 (1 / ‖y x‖ ^ 2 * u x ^ 2))
    apply Tendsto.mul_const
    --> ⊢ Tendsto (fun x_1 => ‖y x‖ ^ 2 / (‖y x‖ ^ 2 + 1 / (↑x_1 + 1)) ^ 2) atTop (𝓝 (1 / ‖y x‖ ^ 2))
    generalize ‖y x‖^2=s
    --> s : ℝ  ⊢ Tendsto (fun x => s / (s + 1 / (↑x + 1)) ^ 2) atTop (𝓝 (1 / s))
    by_cases z : s=0
    --> z : s = 0
    · simp [z]
    --> z : ¬s = 0
    rw [show 1/s=s/(s+0)^2 by rw [add_zero]; /-> ⊢ 1 / s = s / s ^ 2 -/ field_simp]
    --> ⊢ Tendsto (fun x => s / (s + 1 / (↑x + 1)) ^ 2) atTop (𝓝 (s / (s + 0) ^ 2))
    exact tendsto_const_nhds.div ((tendsto_one_div_add_atTop_nhds_zero_nat.const_add s).pow 2) (by simpa))
  --> F : Integrable (fun x => 1 / ‖y x‖ ^ 2 * u x ^ 2) volume ∧ ∫ (x : X), 1 / ‖y x‖ ^ 2 * u x ^ 2 ≤ (K i u - b) / (a - a ^ 2)
  exact ⟨_,ii F.1,by linarith [(le_div_iff₀ a1).1 F.2]⟩
lemma hardy (h : T u) (c : Co i y) : ∃ z,I (fun x => 1/‖y x‖^2*u x^2) z ∧ z≤4*K i u := by
  obtain ⟨z,a,b⟩ := hard (v:=fun _=>0) (w:=fun _=>0) (b:=0) h ⟨fun _ _=>contDiffAt_const,fun _ _=>hasDerivAt_const _ _⟩ c (1/2) (by norm_num) (by norm_num) (by simp) (by simp [PP,I])
  --> z : ℝ;  a : I (fun x => 1 / ‖y x‖ ^ 2 * u x ^ 2) z;  b : (1 / 2 - (1 / 2) ^ 2) * z + 0 ≤ K i u
  exact ⟨z,a,by linarith⟩
def Sl (f : X → ℝ) := ∀ d:ℝ,0<d → ∃ C:ℝ,∀ u,T u → ∃ z,I (fun x => f x*u x^2) z ∧ |z|≤d*(∑ i,K i u)+C*N u
lemma slc (c:ℝ) : Sl (fun _=>c) := fun d p => ⟨|c|,fun u h => ⟨_,h.n.mul c,by
  --> ⊢ |c * N u| ≤ d * ∑ i, K i u + |c| * N u
  rw [abs_mul,abs_of_nonneg N0]; /-> ⊢ |c| * N u ≤ d * ∑ i, K i u + |c| * N u -/ exact le_add_of_nonneg_left (mul_nonneg p.le (Finset.sum_nonneg fun _ _=>K0))⟩⟩
lemma Sl.add (a : Sl f) (b : Sl g) : Sl (fun x=>f x+g x) := by
  intro d p
  --> d : ℝ;  p : 0 < d
  --> ⊢ ∃ C, ∀ (u : X → ℝ), T u → ∃ z, I (fun x => (fun x => f x + g x) x * u x ^ 2) z ∧ |z| ≤ d * ∑ i, K i u + C * N u
  obtain ⟨A,a⟩ := a _ (half_pos p)
  --> A : ℝ
  --> a : ∀ (u : X → ℝ), T u → ∃ z, I (fun x => f x * u x ^ 2) z ∧ |z| ≤ d / 2 * ∑ i, K i u + A * N u
  obtain ⟨B,b⟩ := b _ (half_pos p)
  --> B : ℝ
  --> b : ∀ (u : X → ℝ), T u → ∃ z, I (fun x => g x * u x ^ 2) z ∧ |z| ≤ d / 2 * ∑ i, K i u + B * N u
  refine ⟨A+B,fun u h=>?_⟩
  --> u : X → ℝ;  h : T u
  --> ⊢ ∃ z, I (fun x => (fun x => f x + g x) x * u x ^ 2) z ∧ |z| ≤ d * ∑ i, K i u + (A + B) * N u
  obtain ⟨z,a,l⟩ := a u h
  --> z : ℝ;  a : I (fun x => f x * u x ^ 2) z;  l : |z| ≤ d / 2 * ∑ i, K i u + A * N u
  obtain ⟨w,b,m⟩ := b u h
  --> w : ℝ;  b : I (fun x => g x * u x ^ 2) w;  m : |w| ≤ d / 2 * ∑ i, K i u + B * N u
  exact ⟨_,(a.add b).eq (by intros; ring),by linarith [abs_add_le z w]⟩
lemma Sl.sub (a : Sl f) (b : Sl g) : Sl (fun x=>f x-g x) := by
  refine a.add (g:=fun x=> -g x) fun d p=>?_
  --> d : ℝ;  p : 0 < d
  --> ⊢ ∃ C, ∀ (u : X → ℝ), T u → ∃ z, I (fun x => (fun x => -g x) x * u x ^ 2) z ∧ |z| ≤ d * ∑ i, K i u + C * N u
  obtain ⟨B,b⟩ := b d p
  --> B : ℝ;  b : ∀ (u : X → ℝ), T u → ∃ z, I (fun x => g x * u x ^ 2) z ∧ |z| ≤ d * ∑ i, K i u + B * N u
  refine ⟨B,fun u h=>?_⟩
  --> u : X → ℝ;  h : T u
  --> ⊢ ∃ z, I (fun x => (fun x => -g x) x * u x ^ 2) z ∧ |z| ≤ d * ∑ i, K i u + B * N u
  obtain ⟨w,b,m⟩ := b u h
  --> w : ℝ;  b : I (fun x => g x * u x ^ 2) w;  m : |w| ≤ d * ∑ i, K i u + B * N u
  exact ⟨_,(b.mul (-1)).eq (by intros; ring),by simpa using m⟩
lemma sls (s : Finset (Fin 11)) {f : Fin 11 → X → ℝ} (h : ∀ i∈s,Sl (f i)) : Sl (fun x=>∑ i∈s,f i x) := by
  rw [←Finset.sum_fn]; /-> ⊢ Sl (∑ c ∈ s, f c) -/ exact Finset.sum_induction _ Sl (fun _ _=>Sl.add) (slc 0) h
lemma amg (Z r e:ℝ) (p:0<e) : Z/r≤e*(1/r^2)+Z^2/(4*e) := by
  rw [div_eq_mul_inv Z,one_div,←inv_pow]
  --> ⊢ Z * r⁻¹ ≤ e * r⁻¹ ^ 2 + Z ^ 2 / (4 * e)
  generalize r⁻¹=t
  --> t : ℝ  ⊢ Z * t ≤ e * t ^ 2 + Z ^ 2 / (4 * e)
  field_simp; /-> ⊢ Z * t * e * 4 ≤ t ^ 2 * e ^ 2 * 4 + Z ^ 2 -/ nlinarith [sq_nonneg (2*e*t-Z)]
lemma sly (c : Co i y) (Z:ℝ) (z:0≤Z) : Sl (fun x=>Z/‖y x‖) := by
  refine fun d p=>⟨Z^2/(4*(d/4)),fun u h=>?_⟩
  --> d : ℝ;  p : 0 < d;  u : X → ℝ;  h : T u
  --> ⊢ ∃ z, I (fun x => (fun x => Z / ‖y x‖) x * u x ^ 2) z ∧ |z| ≤ d * ∑ i, K i u + Z ^ 2 / (4 * (d / 4)) * N u
  obtain ⟨w,a,b⟩ := hardy h c
  --> w : ℝ;  a : I (fun x => 1 / ‖y x‖ ^ 2 * u x ^ 2) w;  b : w ≤ 4 * K i u
  have cy := c.s.continuous
  --> cy : Continuous y
  have cu := h.s.continuous
  --> cu : Continuous u
  have J := (a.mul (d/4)).add (h.n.mul (Z^2/(4*(d/4))))
  --> J : I (fun x => d / 4 * (1 / ‖y x‖ ^ 2 * u x ^ 2) + Z ^ 2 / (4 * (d / 4)) * u x ^ 2) (d / 4 * w + Z ^ 2 / (4 * (d / 4)) * N u)
  have l (x) := mul_le_mul_of_nonneg_right (amg Z ‖y x‖ (d/4) (by positivity)) (sq_nonneg (u x))
  --> l : ∀ (x : X), Z / ‖y x‖ * u x ^ 2 ≤ (d / 4 * (1 / ‖y x‖ ^ 2) + Z ^ 2 / (4 * (d / 4))) * u x ^ 2
  have j : Integrable (fun x=>Z/‖y x‖*u x^2) := J.1.mono' (Measurable.aestronglyMeasurable (by fun_prop)) (.of_forall fun x=>by rw [Real.norm_of_nonneg (by positivity)]; /-> x : X  ⊢ Z / ‖y x‖ * u x ^ 2 ≤ d / 4 * (1 / ‖y x‖ ^ 2 * u x ^ 2) + Z ^ 2 / (4 * (d / 4)) * u x ^ 2 -/ linarith [l x])
  refine ⟨_,ii j,?_⟩
  --> ⊢ |∫ (x : X), (fun x => Z / ‖y x‖) x * u x ^ 2| ≤ d * ∑ i, K i u + Z ^ 2 / (4 * (d / 4)) * N u
  rw [abs_of_nonneg (by positivity)]
  --> ⊢ ∫ (x : X), (fun x => Z / ‖y x‖) x * u x ^ 2 ≤ d * ∑ i, K i u + Z ^ 2 / (4 * (d / 4)) * N u
  have := (ii j).le J fun x=>by linarith [l x]
  --> this : ∫ (x : X), Z / ‖y x‖ * u x ^ 2 ≤ d / 4 * w + Z ^ 2 / (4 * (d / 4)) * N u
  have : K i u≤∑ i,K i u := Finset.single_le_sum (f:=(K · u)) (fun _ _=>K0) (by simp)
  nlinarith
def At (z:Space) := (nuclei.map fun n=>n.1/‖z-n.2‖).sum
lemma At0 (z) : 0≤At z := by simp [At,nuclei]; positivity
lemma sla (i) : Sl (fun x=>At (x i)) := by
  simp only [At,nuclei,List.map,List.sum_cons]
  --> ⊢ Sl fun x => 5 / ‖x i - !₂[-0.135, -1.175, 0]‖ + (4 / ‖x i - !₂[0.226, 2.221, 0]‖ + (1 / ‖x i - !₂[-0.541, 87e-3, -1.955]‖ + (1 / ‖x i - !₂[-0.541, 87e-3, 1.955]‖ + (1 / ‖x i - !₂[0.852, -3.178, 0]‖ + [].sum))))
  iterate 5 refine (sly (co i _) _ (by norm_num)).add ?_
  --> ⊢ Sl fun x => [].sum
  exact slc _
abbrev M := molecule 11 6 nuclei
def Rp (x:X) := ∑ i,∑ j∈Finset.Iio i,1/‖x i-x j‖
lemma pot (x) : M.potential x=Rp x-∑ i,At (x i)+nuclearRepulsion nuclei := by
  simp only [molecule,coulomb,Rp,At,Finset.sum_sub_distrib]
lemma slp : Sl M.potential :=
  (sls _ fun i _=>(sls _ fun j h=>sly (co2 (Finset.mem_Iio.1 h).ne) 1 zero_le_one).sub (sla i)).add (slc _)
lemma Sl.itg (a : Sl f) (h : T u) : I (fun x=>f x*u x^2) (mean f u) := by
  obtain ⟨_,a⟩ := a 1 one_pos
  --> w✝ : ℝ;  a : ∀ (u : X → ℝ), T u → ∃ z, I (fun x => f x * u x ^ 2) z ∧ |z| ≤ 1 * ∑ i, K i u + w✝ * N u
  obtain ⟨_,a,_⟩ := a u h
  --> a✝ : ∀ (u : X → ℝ), T u → ∃ z, I (fun x => f x * u x ^ 2) z ∧ |z| ≤ 1 * ∑ i, K i u + w✝¹ * N u
  --> a : I (fun x => f x * u x ^ 2) w✝;  right✝ : |w✝| ≤ 1 * ∑ i, K i u + w✝¹ * N u
  exact ii a.1
lemma en (h : T u) : M.energy u=1/2*(∑ i,K i u)+mean M.potential u := by
  refine ((((I.sum h.kin).mul (1/2)).add (slp.itg h)).eq fun x=>?_).2
  --> x : X
  --> ⊢ 1 / 2 * ∑ i, kk i u x + M.potential x * u x ^ 2 = kinetic M.mass u x + M.potential x * u x ^ 2
  simp only [kinetic,molecule,kk,D,ee,←Finset.sum_div]; /-> ⊢ 1 / 2 * ∑ i, ∑ k, (fderiv ℝ u x) (Pi.single i (EuclideanSpace.single k 1)) ^ 2 + (coulomb nuclei x + nuclearRepulsion nuclei) * u x ^ 2 = (∑ i, ∑ i_1, (fderiv ℝ u x) (Pi.single i (EuclideanSpace.single i_1 1)) ^ 2) / (2 * 1) + (coulomb nuclei x + nuclearRepulsion nuclei) * u x ^ 2 -/ ring
def q (u:X → ℝ) (x:X) := 1/2*(∑ i,kk i u x)+(M.potential x-M.groundEnergy)*u x^2
def Q (u:X → ℝ) := M.energy u-M.groundEnergy*N u
lemma T.q (h : T u) : I (q u) (Q u) := by
  rw [Q,en h]
  --> ⊢ I (_root_.q u) (1 / 2 * ∑ i, K i u + mean M.potential u - M.groundEnergy * N u)
  exact ((((I.sum h.kin).mul (1/2)).add (slp.itg h)).sub (h.n.mul _)).eq fun x=>by unfold _root_.q; /-> x : X  ⊢ 1 / 2 * ∑ i, kk i u x + M.potential x * u x ^ 2 - M.groundEnergy * u x ^ 2 = 1 / 2 * ∑ i, kk i u x + (M.potential x - M.groundEnergy) * u x ^ 2 -/ ring
lemma Dc (h : Sm u) (c:ℝ) : D i k (fun x=>c*u x) x=c*D i k u x := by
  rw [Dmul contDiff_const h]; /-> ⊢ c * D i k u x + u x * D i k (fun x => c) x = c * D i k u x -/ simp [D]
lemma qc (h : Sm u) (c:ℝ) : q (fun x=>c*u x) x=c^2*q u x := by
  simp only [q,kk,Dc h,mul_pow,←Finset.mul_sum]; /-> ⊢ 1 / 2 * (c ^ 2 * ∑ i, ∑ i_1, D i i_1 u x ^ 2) + (M.potential x - M.groundEnergy) * (c ^ 2 * u x ^ 2) = c ^ 2 * (1 / 2 * ∑ i, ∑ k, D i k u x ^ 2 + (M.potential x - M.groundEnergy) * u x ^ 2) -/ ring
lemma Qc (h : T u) (c:ℝ) : Q (fun x=>c*u x)=c^2*Q u :=
  ((h.mul contDiff_const).q.eq fun _=>qc h.s c).2.symm.trans (h.q.mul _).2
lemma KS (u) : 0≤∑ i,K i u := Finset.sum_nonneg fun _ _=>K0
lemma Q0 (h : T u) (p : Pauli 6 u) : 0≤Q u := by
  rcases (N0 (u:=u)).eq_or_lt with z|z
  --> z : 0 = N u
  · have a := (integral_eq_zero_iff_of_nonneg (fun x=>sq_nonneg (u x)) h.n.1).1 z.symm
    --> a : (fun x => u x ^ 2) =ᵐ[volume] 0
    rw [←h.q.2]; apply integral_nonneg_of_ae
    --> ⊢ 0 ≤ᵐ[volume] q u
    filter_upwards [a] with x a
    --> x : X;  a : u x ^ 2 = 0 x  ⊢ 0 x ≤ q u x
    simp only [Pi.zero_apply] at a ⊢
    --> a : u x ^ 2 = 0  ⊢ 0 ≤ q u x
    simp only [q,a,mul_zero,kk]; /-> ⊢ 0 ≤ 1 / 2 * ∑ i, ∑ k, D i k u x ^ 2 + 0 -/ positivity
  --> z : 0 < N u
  have b : BddBelow (M.energy '' {u|M.IsState u}) := by
    obtain ⟨C,c⟩ := slp (1/2) (by norm_num)
    --> C : ℝ
    --> c : ∀ (u : X → ℝ), T u → ∃ z, I (fun x => M.potential x * u x ^ 2) z ∧ |z| ≤ 1 / 2 * ∑ i, K i u + C * N u
    use -C
    --> ⊢ -C ∈ lowerBounds (M.energy '' {u | M.IsState u})
    rintro _ ⟨u,⟨a,b,_,n⟩,rfl⟩
    --> h : T u✝;  p : Pauli 6 u✝;  z : 0 < N u✝;  u : (Fin 11 → Space) → ℝ;  a : ContDiff ℝ (↑⊤) u
    --> b : HasCompactSupport u;  left✝ : M.Allowed u;  n : ∫ (x : Fin 11 → Space), u x ^ 2 = 1
    --> ⊢ -C ≤ M.energy u
    obtain ⟨z,j,l⟩ := c u ⟨a,b⟩
    --> z : ℝ;  j : I (fun x => M.potential x * u x ^ 2) z;  l : |z| ≤ 1 / 2 * ∑ i, K i u + C * N u
    rw [en ⟨a,b⟩,mean,j.2]; rw [N,n] at l; /-> l : |z| ≤ 1 / 2 * ∑ i, K i u + C * 1  ⊢ -C ≤ 1 / 2 * ∑ i, K i u + z -/ linarith [neg_abs_le z]
  obtain ⟨c,e⟩ : ∃ c:ℝ,c^2=(N u)⁻¹ := ⟨_,Real.sq_sqrt (by positivity)⟩
  have t := h.mul (contDiff_const (c:=c))
  --> t : T fun x => c * u x
  have n : N (fun x=>c*u x)=1 := by
    rw [N]; simp only [mul_pow,integral_const_mul,e]; /-> ⊢ (N u)⁻¹ * ∫ (a : X), u a ^ 2 = 1 -/ exact inv_mul_cancel₀ z.ne'
  have : 0≤Q (fun x=>c*u x) := by
    rw [Q,n,mul_one,sub_nonneg]
    --> ⊢ M.groundEnergy ≤ M.energy fun x => c * u x
    exact csInf_le b ⟨_,⟨t.s,t.c,fun i j a b x=>by simp only [p i j a b x,mul_neg],n⟩,rfl⟩
  rw [Qc h,e] at this
  --> this : 0 ≤ (N u)⁻¹ * Q u
  exact nonneg_of_mul_nonneg_right this (by positivity)
lemma rp2 (x:X) : 2*Rp x=∑ i,∑ j,1/‖x i-x j‖ := by
  have a : Rp x=∑ i,∑ j,if j < i then 1/‖x i-x j‖ else 0 := by
    simp only [Rp,←Finset.sum_filter,Finset.filter_gt_eq_Iio]
  rw [two_mul]; nth_rw 1 [a]; rw [Finset.sum_comm,a]
  --> ⊢ ((∑ y, ∑ x_1, if y < x_1 then 1 / ‖x x_1 - x y‖ else 0) + ∑ i, ∑ j, if j < i then 1 / ‖x i - x j‖ else 0) = ∑ i, ∑ j, 1 / ‖x i - x j‖
  simp only [←Finset.sum_add_distrib]
  --> ⊢ ∑ x_1, ∑ x_2, ((if x_1 < x_2 then 1 / ‖x x_2 - x x_1‖ else 0) + if x_2 < x_1 then 1 / ‖x x_1 - x x_2‖ else 0) = ∑ i, ∑ j, 1 / ‖x i - x j‖
  refine Finset.sum_congr rfl fun i _=>Finset.sum_congr rfl fun j _=>?_
  --> i : Fin 11;  x✝¹ : i ∈ Finset.univ;  j : Fin 11;  x✝ : j ∈ Finset.univ
  --> ⊢ ((if i < j then 1 / ‖x j - x i‖ else 0) + if j < i then 1 / ‖x i - x j‖ else 0) = 1 / ‖x i - x j‖
  rcases lt_trichotomy i j with h|h|h
  --> h : i < j
  · simp [h,h.not_gt,norm_sub_rev]
  --> h : i = j
  · simp [h]
  --> h : j < i
  · simp [h,h.not_gt]
lemma chg (L:X ≃L[ℝ] X) : ∃ c:ℝ,0<c ∧ ∀ f:X → ℝ,∫ x,f (L x)=c*∫ x,f x := by
  have e := Measure.isAddLeftInvariant_eq_smul (volume.map L) (volume:Measure X)
  --> e : Measure.map (⇑L) volume = (Measure.map (⇑L) volume).addHaarScalarFactor volume • volume
  have p := Measure.addHaarScalarFactor_pos_of_isAddHaarMeasure (volume.map L) (volume:Measure X)
  --> p : 0 < (Measure.map (⇑L) volume).addHaarScalarFactor volume
  generalize Measure.addHaarScalarFactor (volume.map L) (volume:Measure X)=c at e p
  --> c : NNReal;  e : Measure.map (⇑L) volume = c • volume;  p : 0 < c
  refine ⟨c,p,fun f=>?_⟩
  --> f : X → ℝ  ⊢ ∫ (x : X), f (L x) = ↑c * ∫ (x : X), f x
  have m : MeasurableEmbedding L := L.toHomeomorph.measurableEmbedding
  rw [←m.integral_map,e,integral_smul_nnreal_measure]; /-> ⊢ c • ∫ (x : X), f x ∂volume = ↑c * ∫ (x : X), f x -/ rfl
lemma chi (L:X ≃L[ℝ] X) (h:Integrable f) : Integrable (f ∘ L) := by
  refine Integrable.comp_measurable ?_ L.continuous.measurable
  --> ⊢ Integrable f (Measure.map (⇑L) volume)
  rw [Measure.isAddLeftInvariant_eq_smul (volume.map L) (volume:Measure X)]
  --> ⊢ Integrable f ((Measure.map (⇑L) volume).addHaarScalarFactor volume • volume)
  exact h.smul_measure_nnreal
lemma perm (h:T u) (s:Equiv.Perm (Fin 11)) : T (fun x=>u (x∘ s)) ∧ ∃ c:ℝ,0<c ∧ Q (fun x=>u (x∘ s))=c*Q u := by
  let L : X ≃L[ℝ] X := (LinearEquiv.funCongrLeft ℝ Space s).toContinuousLinearEquiv
  have t : T (fun x=>u (x∘ s)) := ⟨h.s.comp L.contDiff,h.c.comp_homeomorph L.toHomeomorph⟩
  obtain ⟨c,p,e⟩ := chg L
  --> c : ℝ;  p : 0 < c;  e : ∀ (f : X → ℝ), ∫ (x : X), f (L x) = c * ∫ (x : X), f x
  refine ⟨t,c,p,?_⟩
  --> ⊢ (Q fun x => u (x ∘ ⇑s)) = c * Q u
  rw [←t.q.2,←h.q.2,←e]
  --> ⊢ ∫ (x : X), q (fun x => u (x ∘ ⇑s)) x = ∫ (x : X), q u (L x)
  congr 1; funext x
  --> x : X  ⊢ q (fun x => u (x ∘ ⇑s)) x = q u (L x)
  have d (i k) : D (s i) k (fun x=>u (x∘ s)) x=D i k u (x∘ s) := by
    change fderiv ℝ (u ∘ L) x _=_
    --> ⊢ (fderiv ℝ (u ∘ ⇑L) x) (ee (s i) k) = D i k u (x ∘ ⇑s)
    rw [L.comp_right_fderiv]
    --> ⊢ (fderiv ℝ u (L x) ∘SL ↑L) (ee (s i) k) = D i k u (x ∘ ⇑s)
    change fderiv ℝ u (x∘ s) (ee (s i) k∘ s)=_
    --> ⊢ (fderiv ℝ u (x ∘ ⇑s)) (ee (s i) k ∘ ⇑s) = D i k u (x ∘ ⇑s)
    unfold D; congr 1; funext j; /-> j : Fin 11  ⊢ (ee (s i) k ∘ ⇑s) j = ee i k j -/ simp [ee,Pi.single_apply]
  have r : 2*Rp (x∘ s)=2*Rp x := by
    rw [rp2,rp2]; /-> ⊢ ∑ i, ∑ j, 1 / ‖(x ∘ ⇑s) i - (x ∘ ⇑s) j‖ = ∑ i, ∑ j, 1 / ‖x i - x j‖ -/ exact Fintype.sum_equiv s _ _ fun _=>Fintype.sum_equiv s _ _ fun _=>rfl
  change _=q u (x∘ s)
  --> ⊢ q (fun x => u (x ∘ ⇑s)) x = q u (x ∘ ⇑s)
  rw [q,←Equiv.sum_comp s]
  --> ⊢ 1 / 2 * ∑ i, kk (s i) (fun x => u (x ∘ ⇑s)) x + (M.potential x - M.groundEnergy) * u (x ∘ ⇑s) ^ 2 = q u (x ∘ ⇑s)
  simp only [q,kk,d,pot,mul_left_cancel₀ two_ne_zero r,Function.comp_apply,Equiv.sum_comp s (fun i=>At (x i))]
lemma sqs {ι} [Fintype ι] (a:ι → ℝ) (h:∀ i j,j≠i → a i=0 ∨ a j=0) : (∑ i,a i)^2=∑ i,a i^2 := …  -- left out, as it's much like another proof
lemma disj (F:Fin 11 → X → ℝ) (t:∀ j,T (F j)) (d:∀ x i j,j≠i → x∉tsupport (F i) ∨ x∉tsupport (F j)) (p:Pauli 6 fun x=>∑ j,F j x) : 0≤∑ j,Q (F j) := by
  have h : T (fun x=>∑ j,F j x) := by
    rw [←Finset.sum_fn]
    --> ⊢ T (∑ c, F c)
    exact Finset.sum_induction _ T (fun _ _ a b=>⟨a.s.add b.s,a.c.add b.c⟩) ⟨contDiff_const,.zero⟩ fun j _=>t j
  refine (Q0 h p).trans (h.q.le (I.sum fun j=>(t j).q) fun x=>le_of_eq ?_)
  --> x : X  ⊢ q (fun x => ∑ j, F j x) x = ∑ i, q (F i) x
  have a (i) : kk i (fun x=>∑ j,F j x) x=∑ j,kk i (F j) x := by
    unfold kk; rw [Finset.sum_comm]; refine Finset.sum_congr rfl fun k _=>?_
    --> k : Fin 3;  x✝ : k ∈ Finset.univ  ⊢ D i k (fun x => ∑ j, F j x) x ^ 2 = ∑ x_1, D i k (F x_1) x ^ 2
    rw [←sqs _ fun a b n=>(d x a b n).imp Dz Dz]
    --> ⊢ D i k (fun x => ∑ j, F j x) x ^ 2 = (∑ i_1, D i k (F i_1) x) ^ 2
    simp [D,fderiv_fun_sum fun j _=>df (t j).s x]
  simp only [q,a,Finset.sum_add_distrib,←Finset.mul_sum]
  --> ⊢ 1 / 2 * ∑ x_1, ∑ j, kk x_1 (F j) x + (M.potential x - M.groundEnergy) * (∑ j, F j x) ^ 2 = 1 / 2 * ∑ i, ∑ i_1, kk i_1 (F i) x + (M.potential x - M.groundEnergy) * ∑ i, F i x ^ 2
  rw [Finset.sum_comm,sqs (F · x) fun a b n=>(d x a b n).imp image_eq_zero_of_notMem_tsupport image_eq_zero_of_notMem_tsupport]
def Pa (i:Fin 11) (u:X → ℝ) := ∀ a b:Fin 11,a≠i → b≠i → a≠b → (a.val<6 ↔ b.val<6) → ∀ x,u (x∘Equiv.swap a b)= -u x
def sg (i j:Fin 11) : ℝ := if j=i then 1 else if (i.val<6 ↔ j.val<6) then -1 else 0
lemma anti (p:Pa i u) : Pauli 6 fun x=>∑ j,sg i j*u (x∘Equiv.swap i j) := by
  intro a b n s x
  --> a b : Fin 11;  n : a ≠ b;  s : ↑a < 6 ↔ ↑b < 6;  x : Fin 11 → Space
  --> ⊢ (fun x => …) (x ∘ ⇑(Equiv.swap a b)) = -(fun x => ∑ j, sg i j * u (x ∘ ⇑(Equiv.swap i j))) x
  wlog hb : b≠i generalizing a b
  --> this : ∀ (a b : Fin 11), a ≠ b → (↑a < 6 ↔ ↑b < 6) → b ≠ i → (fun x => ∑ j, sg i j * u (x ∘ ⇑(Equiv.swap i j))) (x ∘ ⇑(Equiv.swap a b)) = -(fun x => ∑ j, sg i j * u (x ∘ ⇑(Equiv.swap i j))) x
  --> hb : ¬b ≠ i
  · rw [Equiv.swap_comm a b]; /-> ⊢ … (x ∘ ⇑(Equiv.swap b a)) = … -/ exact this b a n.symm s.symm (by grind)
  --> hb : b ≠ i
  simp only [←Finset.sum_neg_distrib]
  --> ⊢ ∑ j, sg i j * u ((x ∘ ⇑(Equiv.swap a b)) ∘ ⇑(Equiv.swap i j)) = ∑ x_1, -(sg i x_1 * u (x ∘ ⇑(Equiv.swap i x_1)))
  refine Fintype.sum_equiv (Equiv.swap a b) _ _ fun j=>?_
  --> j : Fin 11  ⊢ … = -(sg i ((Equiv.swap a b) j) * u (x ∘ ⇑(Equiv.swap i ((Equiv.swap a b) j))))
  by_cases ha : a=i
  --> ha : a = i
  · subst a
    --> n : i ≠ b;  s : ↑i < 6 ↔ ↑b < 6
    --> ⊢ sg i j * u ((x ∘ ⇑(Equiv.swap i b)) ∘ ⇑(Equiv.swap i j)) = -(sg i ((Equiv.swap i b) j) * u (x ∘ ⇑(Equiv.swap i ((Equiv.swap i b) j))))
    by_cases h : j=i
    --> h : j = i
    · subst j; /-> ⊢ sg i i * u ((x ∘ ⇑(Equiv.swap i b)) ∘ ⇑(Equiv.swap i i)) = -(sg i ((Equiv.swap i b) i) * u (x ∘ ⇑(Equiv.swap i ((Equiv.swap i b) i)))) -/ simp [sg,hb,s]
    --> h : ¬j = i
    by_cases g : j=b
    --> g : j = b
    · subst j; /-> h : ¬b = i  ⊢ sg i b * u ((x ∘ ⇑(Equiv.swap i b)) ∘ ⇑(Equiv.swap i b)) = -(sg i ((Equiv.swap i b) b) * u (x ∘ ⇑(Equiv.swap i ((Equiv.swap i b) b)))) -/ simp [sg,hb,s,Function.comp_def]
    --> g : ¬j = b
    rw [Equiv.swap_apply_of_ne_of_ne h g]
    --> ⊢ sg i j * u ((x ∘ ⇑(Equiv.swap i b)) ∘ ⇑(Equiv.swap i j)) = -(sg i j * u (x ∘ ⇑(Equiv.swap i j)))
    by_cases z : (i.val<6 ↔ j.val<6)
    --> z : ↑i < 6 ↔ ↑j < 6
    · rw [←mul_neg,←p j b h hb g (z.symm.trans s)]
      --> ⊢ … = sg i j * u ((x ∘ ⇑(Equiv.swap i j)) ∘ ⇑(Equiv.swap j b))
      congr 2; funext l; simp only [Function.comp]; congr 1; clear p; /-> l : Fin 11  ⊢ (Equiv.swap i b) ((Equiv.swap i j) l) = (Equiv.swap i j) ((Equiv.swap j b) l) -/ grind
    --> z : ¬(↑i < 6 ↔ ↑j < 6)
    · simp only [sg,if_neg h,if_neg z]; /-> ⊢ 0 * u ((x ∘ ⇑(Equiv.swap i b)) ∘ ⇑(Equiv.swap i j)) = -(0 * u (x ∘ ⇑(Equiv.swap i j))) -/ simp
  --> ha : ¬a = i
  · have e : sg i (Equiv.swap a b j)=sg i j := by clear p; unfold sg; /-> ⊢ (if (Equiv.swap a b) j = i then 1 else if ↑i < 6 ↔ ↑((Equiv.swap a b) j) < 6 then -1 else 0) = if j = i then 1 else if ↑i < 6 ↔ ↑j < 6 then -1 else 0 -/ grind
    rw [e,←mul_neg,←p a b ha hb n s]
    --> ⊢ … = sg i j * u (… ∘ ⇑(Equiv.swap a b))
    congr 2; funext l; simp only [Function.comp]; congr 1; clear p e s; /-> l : Fin 11  ⊢ (Equiv.swap a b) ((Equiv.swap i j) l) = (Equiv.swap i ((Equiv.swap a b) j)) ((Equiv.swap a b) l) -/ grind
lemma far (h:T u) (p:Pa i u) (d:∀ x∈tsupport u,∀ j,j≠i → ‖x j‖<‖x i‖) : 0≤Q u := by
  choose t c c0 e using fun j=>perm h (Equiv.swap i j)
  --> t : ∀ (j : Fin 11), T fun x => u (x ∘ ⇑(Equiv.swap i j));  c : Fin 11 → ℝ
  --> c0 : ∀ (j : Fin 11), 0 < c j;  e : ∀ (j : Fin 11), (Q fun x => u (x ∘ ⇑(Equiv.swap i j))) = c j * Q u
  have z (j l x) (n:l≠j) (m:x∈tsupport fun x:X=>sg i j*u (x∘Equiv.swap i j)) : ‖x l‖<‖x j‖ := by
    have a := tsupport_comp_subset_preimage (f:=fun x:X=>x∘Equiv.swap i j) u (by fun_prop) (tsupport_mul_subset_right m)
    --> a : x ∈ (fun x => x ∘ ⇑(Equiv.swap i j)) ⁻¹' tsupport u
    simpa using d _ a (Equiv.swap i j l) (by simpa [Equiv.swap_apply_eq_iff] using n)
  have a := disj (fun j x=>sg i j*u (x∘Equiv.swap i j)) (fun j=>(t j).mul contDiff_const) (fun x a b n=>by by_contra! m; exact lt_asymm (z a b x n m.1) (z b a x n.symm m.2)) (anti p)
  --> a : 0 ≤ ∑ j, Q fun x => sg i j * u (x ∘ ⇑(Equiv.swap i j))
  simp only [Qc (t _),e,←mul_assoc,←Finset.sum_mul] at a
  --> a : 0 ≤ (∑ i_1, sg i i_1 ^ 2 * c i_1) * Q u
  exact nonneg_of_mul_nonneg_right a (Finset.sum_pos' (fun j _=>mul_nonneg (sq_nonneg _) (c0 j).le) ⟨i,by simp,by simp [sg,c0]⟩)
lemma ion1 (h:T u) (p:Pa i u) (t:ℝ) (t0:0<t) (t1:t<1) : 0≤Q u+(t^2-1)/2*K i u+mean (fun x=>At (x i)) u+121*t*N u := by
  obtain ⟨R,R0,hR⟩ := h.c.isBounded.exists_pos_norm_le
  --> R : ℝ;  R0 : R > 0;  hR : ∀ x ∈ tsupport u, ‖x‖ ≤ R
  obtain ⟨a,ha⟩ := exists_norm_eq Space (show 0≤2*R+1 by positivity)
  --> a : Space;  ha : ‖a‖ = 2 * R + 1
  let L : X ≃L[ℝ] X := (LinearEquiv.piCongrRight fun j=>LinearEquiv.smulOfNeZero ℝ Space (if j=i then t else 1) (by split_ifs <;> positivity)).toContinuousLinearEquiv
  have l (x j) : L x j=(if j=i then t else 1)•x j := rfl
  let b : X := Pi.single i a
  let S (x:X) := L x+b
  have si (x) : S x i=t•x i+a := by simp [S,l,b]
  have sj (x j) (n:j≠i) : S x j=x j := by simp [S,l,b,n]
  have sm : ContDiff ℝ (⊤:ℕ∞) S := L.contDiff.add contDiff_const
  have H : T (u∘S) := ⟨h.s.comp sm,h.c.comp_homeomorph (L.toHomeomorph.trans (Homeomorph.addRight b))⟩
  have sep (x) (m:S x∈tsupport u) (j) (n:j≠i) : 1≤t*(‖x i‖-‖x j‖) := by
    have A := (norm_le_pi_norm _ i).trans (hR _ m)
    --> A : ‖S x i‖ ≤ R
    have B := (norm_le_pi_norm _ j).trans (hR _ m)
    --> B : ‖S x j‖ ≤ R
    rw [si] at A; rw [sj _ _ n] at B
    --> A : ‖t • x i + a‖ ≤ R;  B : ‖x j‖ ≤ R
    have C := norm_sub_le (t•x i+a) (t•x i)
    --> C : ‖t • x i + a - t • x i‖ ≤ ‖t • x i + a‖ + ‖t • x i‖
    rw [add_sub_cancel_left,norm_smul,Real.norm_of_nonneg t0.le] at C
    --> C : ‖a‖ ≤ ‖t • x i + a‖ + t * ‖x i‖
    nlinarith
  have F := far (i:=i) H (fun a c A C n s x=>by
    --> ha : ‖a✝‖ = 2 * R + 1;  si : ∀ (x : X), S x i = t • x i + a✝;  a c : Fin 11;  A : a ≠ i;  C : c ≠ i
    --> n : a ≠ c;  s : ↑a < 6 ↔ ↑c < 6;  x : Fin 11 → Space  ⊢ (u ∘ S) (x ∘ ⇑(Equiv.swap a c)) = -(u ∘ S) x
    simp only [Function.comp_apply]; rw [←p a c A C n s]; congr 1; funext j
    --> j : Fin 11  ⊢ S (x ∘ ⇑(Equiv.swap a c)) j = (S x ∘ ⇑(Equiv.swap a c)) j
    by_cases e:j=i
    --> e : j = i
    · simp [e,si,Equiv.swap_apply_of_ne_of_ne A.symm C.symm]
    --> e : ¬j = i
    · rw [Function.comp_apply,sj _ _ e,sj]; rfl; clear * - A C e; grind) (fun x m j n=>by
    --> x : X;  m : x ∈ tsupport (u ∘ S);  j : Fin 11;  n : j ≠ i  ⊢ ‖x j‖ < ‖x i‖
    have := sep x (tsupport_comp_subset_preimage u sm.continuous m) j n
    --> this : 1 ≤ t * (‖x i‖ - ‖x j‖)
    nlinarith)
  --> F : 0 ≤ Q (u ∘ S)
  have J := ((h.q.add ((h.kin i).mul ((t^2-1)/2))).add ((sla i).itg h)).add (h.n.mul (121*t))
  --> J : I (fun x => q u x + (t ^ 2 - 1) / 2 * kk i u x + At (x i) * u x ^ 2 + 121 * t * u x ^ 2) (Q u + (t ^ 2 - 1) / 2 * K i u + mean (fun x => At (x i)) u + 121 * t * N u)
  obtain ⟨c,c0,e⟩ := chg L
  --> c : ℝ;  c0 : 0 < c;  e : ∀ (f : X → ℝ), ∫ (x : X), f (L x) = c * ∫ (x : X), f x
  have tr {f z} (j:I f z) : I (fun x=>f (S x)) (c*z) := ⟨chi L (j.1.comp_add_right b),(e fun x=>f (x+b)).trans (by rw [integral_add_right_eq_self,j.2])⟩
  refine nonneg_of_mul_nonneg_right (F.trans (H.q.le (tr J) fun x=>?_)) c0
  --> x : X
  --> ⊢ q (u ∘ S) x ≤ q u (S x) + (t ^ 2 - 1) / 2 * kk i u (S x) + At (S x i) * u (S x) ^ 2 + 121 * t * u (S x) ^ 2
  have d (j k) : D j k (u∘S) x=(if j=i then t else 1)*D j k u (S x) := by
    have z : L (ee j k)=(if j=i then t else 1)•ee j k := by
      funext m; rw [l,Pi.smul_apply]; /-> m : Fin 11  ⊢ (if m = i then t else 1) • ee j k m = (if j = i then t else 1) • ee j k m -/ by_cases n:m=j <;> simp [ee,n]
    have B : HasFDerivAt S (L:X →L[ℝ] X) x := L.hasFDerivAt.add_const b
    rw [D,((df h.s _).hasFDerivAt.comp x B).fderiv]
    --> ⊢ (fderiv ℝ u (S x) ∘SL ↑L) (ee j k) = (if j = i then t else 1) * D j k u (S x)
    change fderiv ℝ u (S x) (L _)=_
    --> ⊢ (fderiv ℝ u (S x)) (L (ee j k)) = (if j = i then t else 1) * D j k u (S x)
    rw [z,map_smul]; /-> ⊢ (if j = i then t else 1) • (fderiv ℝ u (S x)) (ee j k) = (if j = i then t else 1) * D j k u (S x) -/ rfl
  have d2 (j) : kk j (u∘S) x=kk j u (S x)+if j=i then (t^2-1)*kk j u (S x) else 0 := by
    simp only [kk,d,mul_pow,←Finset.mul_sum]; /-> ⊢ (if j = i then t else 1) ^ 2 * ∑ i, D j i u (S x) ^ 2 = ∑ k, D j k u (S x) ^ 2 + if j = i then (t ^ 2 - 1) * ∑ k, D j k u (S x) ^ 2 else 0 -/ split_ifs <;> ring
  simp only [q,d2,Finset.sum_add_distrib,Finset.sum_ite_eq',Finset.mem_univ,if_true,Function.comp_apply]
  --> ⊢ 1 / 2 * (∑ x_1, kk x_1 u (S x) + (t ^ 2 - 1) * kk i u (S x)) + (M.potential x - M.groundEnergy) * u (S x) ^ 2 ≤ 1 / 2 * ∑ x_1, kk x_1 u (S x) + (M.potential (S x) - M.groundEnergy) * u (S x) ^ 2 + (t ^ 2 - 1) / 2 * kk i u (S x) + At (S x i) * u (S x) ^ 2 + 121 * t * u (S x) ^ 2
  by_cases z:u (S x)=0
  --> z : u (S x) = 0
  · rw [z]; /-> ⊢ … + (M.potential x - M.groundEnergy) * 0 ^ 2 ≤ 1 / 2 * ∑ x_1, kk x_1 u (S x) + … * 0 ^ 2 + (t ^ 2 - 1) / 2 * kk i u (S x) + At (S x i) * 0 ^ 2 + 121 * t * 0 ^ 2 -/ linarith
  --> z : ¬u (S x) = 0
  have r (j) : 1/‖x i-x j‖≤t := by
    by_cases n:j=i
    --> n : j = i
    · simp [n,t0.le]
    --> n : ¬j = i
    apply div_le_of_le_mul₀ (norm_nonneg _) t0.le
    --> ⊢ 1 ≤ t * ‖x i - x j‖
    exact (sep x (subset_tsupport _ z) j n).trans (by gcongr; /-> ⊢ ‖x i‖ - ‖x j‖ ≤ ‖x i - x j‖ -/ exact norm_sub_norm_le _ _)
  have A : ∑ a,∑ b,1/‖x a-x b‖≤∑ a,∑ b,(1/‖S x a-S x b‖+t) := by
    refine Finset.sum_le_sum fun a _=>Finset.sum_le_sum fun b _=>?_
    --> ha : ‖a✝‖ = 2 * R + 1;  si : ∀ (x : X), S x i = t • x i + a✝;  a : Fin 11;  x✝¹ : a ∈ Finset.univ
    --> b : Fin 11;  x✝ : b ∈ Finset.univ  ⊢ 1 / ‖x a - x b‖ ≤ 1 / ‖S x a - S x b‖ + t
    by_cases n:a=i
    --> n : a = i
    · rw [n]; /-> ⊢ 1 / ‖x i - x b‖ ≤ 1 / ‖S x i - S x b‖ + t -/ exact le_add_of_nonneg_of_le (by positivity) (r _)
    --> n : ¬a = i
    by_cases m:b=i
    --> m : b = i
    · rw [m,norm_sub_rev]; /-> ⊢ 1 / ‖x i - x a‖ ≤ 1 / ‖S x a - S x i‖ + t -/ exact le_add_of_nonneg_of_le (by positivity) (r _)
    --> m : ¬b = i
    rw [sj _ _ n,sj _ _ m]; /-> ⊢ 1 / ‖x a - x b‖ ≤ 1 / ‖x a - x b‖ + t -/ linarith
  simp only [Finset.sum_add_distrib,←rp2] at A
  --> A : 2 * Rp x ≤ 2 * Rp (S x) + ∑ x, ∑ x, t
  norm_num at A
  --> A : 2 * Rp x ≤ 2 * Rp (S x) + 11 * (11 * t)
  have B : ∑ j,(At (S x j)-At (x j))=At (S x i)-At (x i) := Fintype.sum_eq_single i fun j n=>by rw [sj _ _ n,sub_self]
  rw [Finset.sum_sub_distrib] at B
  --> B : ∑ x_1, At (S x x_1) - ∑ x_1, At (x x_1) = At (S x i) - At (x i)
  have C : M.potential x≤M.potential (S x)+At (S x i)+121*t := by rw [pot,pot]; /-> ⊢ Rp x - ∑ i, At (x i) + nuclearRepulsion nuclei ≤ Rp (S x) - ∑ i, At (S x i) + nuclearRepulsion nuclei + At (S x i) + 121 * t -/ linarith [At0 (x i)]
  linarith [mul_le_mul_of_nonneg_right C (sq_nonneg (u (S x)))]
lemma ion (h:T u) (p:Pa i u) : K i u/2-mean (fun x=>At (x i)) u≤Q u := by
  have c : Continuous fun t:ℝ=>Q u+(t^2-1)/2*K i u+mean (fun x=>At (x i)) u+121*t*N u := by fun_prop
  have := ge_of_tendsto (c.continuousWithinAt (s:=Set.Ioi 0) (x:=0)).tendsto (by filter_upwards [Ioo_mem_nhdsGT one_pos] with t a using ion1 h p t a.1 a.2 : ∀ᶠ t in 𝓝[>] (0:ℝ),0≤Q u+(t^2-1)/2*K i u+mean (fun x=>At (x i)) u+121*t*N u)
  --> this : 0 ≤ Q u + (0 ^ 2 - 1) / 2 * K i u + mean (fun x => At (x i)) u + 121 * 0 * N u
  linarith
def bb (f u:X → ℝ) (x:X) := f x*q u x+u x/2*∑ j,∑ k,D j k f x*D j k u x
lemma qm (a:Sm f) (h:Sm u) : q (fun x=>f x*u x) x=f x^2*q u x+f x*u x*(∑ j,∑ k,D j k f x*D j k u x)+u x^2/2*∑ j,kk j f x := by
  have e (j) : kk j (fun x=>f x*u x) x=f x^2*kk j u x+2*f x*u x*(∑ k,D j k f x*D j k u x)+u x^2*kk j f x := by
    simp only [kk,Dmul a h,Fin.sum_univ_three]; /-> ⊢ (f x * D j 0 u x + u x * D j 0 f x) ^ 2 + (f x * D j 1 u x + u x * D j 1 f x) ^ 2 + (f x * D j 2 u x + u x * D j 2 f x) ^ 2 = f x ^ 2 * (D j 0 u x ^ 2 + D j 1 u x ^ 2 + D j 2 u x ^ 2) + 2 * f x * u x * (D j 0 f x * D j 0 u x + D j 1 f x * D j 1 u x + D j 2 f x * D j 2 u x) + u x ^ 2 * (D j 0 f x ^ 2 + D j 1 f x ^ 2 + D j 2 f x ^ 2) -/ ring
  simp only [q,e,Finset.sum_add_distrib,←Finset.mul_sum]; /-> ⊢ 1 / 2 * (f x ^ 2 * ∑ i, kk i u x + 2 * f x * u x * ∑ i, ∑ k, D i k f x * D i k u x + u x ^ 2 * ∑ i, kk i f x) + (M.potential x - M.groundEnergy) * (f x * u x) ^ 2 = f x ^ 2 * (1 / 2 * ∑ i, kk i u x + (M.potential x - M.groundEnergy) * u x ^ 2) + f x * u x * ∑ i, ∑ k, D i k f x * D i k u x + u x ^ 2 / 2 * ∑ i, kk i f x -/ ring
lemma bnd (s:Sm f) (A B:ℝ) (a:∀ x,f x^2≤A) (b:∀ i x,kk i f x≤B) : ∃ C>0,∀ u,T u → N u=1 → Q u≤1 → Q (fun x=>f x*u x)≤C := by
  obtain ⟨C,c⟩ := slp (1/4) (by norm_num)
  --> C : ℝ
  --> c : ∀ (u : X → ℝ), T u → ∃ z, I (fun x => M.potential x * u x ^ 2) z ∧ |z| ≤ 1 / 4 * ∑ i, K i u + C * N u
  refine ⟨max 1 (6*A*(1+M.groundEnergy+C)+33/2*B+|C-M.groundEnergy| *A),by positivity,fun u h n l=>le_max_of_le_right ?_⟩
  --> u : X → ℝ;  h : T u;  n : N u = 1;  l : Q u ≤ 1
  --> ⊢ (Q fun x => f x * u x) ≤ 6 * A * (1 + M.groundEnergy + C) + 33 / 2 * B + |C - M.groundEnergy| * A
  have H := h.mul s
  --> H : T fun x => f x * u x
  obtain ⟨z,j,e⟩ := c u h
  --> z : ℝ;  j : I (fun x => M.potential x * u x ^ 2) z;  e : |z| ≤ 1 / 4 * ∑ i, K i u + C * N u
  obtain ⟨Z,J,E⟩ := c _ H
  --> Z : ℝ;  J : I (fun x => M.potential x * (f x * u x) ^ 2) Z
  --> E : |Z| ≤ (1 / 4 * ∑ i, K i fun x => f x * u x) + C * N fun x => f x * u x
  rw [Q,en h,mean,j.2,n] at l
  --> l : 1 / 2 * ∑ i, K i u + z - M.groundEnergy * 1 ≤ 1
  rw [Q,en H,mean,J.2]
  --> ⊢ ((1 / 2 * ∑ i, K i fun x => f x * u x) + Z - M.groundEnergy * N fun x => f x * u x) ≤ …
  have n1 := H.n.le (h.n.mul A) fun x=>by rw [mul_pow]; gcongr; /-> x : X  ⊢ f x ^ 2 ≤ A -/ exact a x
  --> n1 : (N fun x => f x * u x) ≤ A * N u
  have k1 := (I.sum H.kin).le (I.sum fun i=>((h.kin i).mul (2*A)).add (h.n.mul (2*B))) fun x=>Finset.sum_le_sum fun i _=>by
    --> x : X;  i : Fin 11;  x✝ : i ∈ Finset.univ
    --> ⊢ kk i (fun x => f x * u x) x ≤ 2 * A * kk i u x + 2 * B * u x ^ 2
    have p := mul_le_mul_of_nonneg_right (a x) (show 0≤kk i u x by unfold kk; /-> ⊢ 0 ≤ ∑ k, D i k u x ^ 2 -/ positivity)
    --> p : f x ^ 2 * kk i u x ≤ A * kk i u x
    have r := mul_le_mul_of_nonneg_right (b i x) (sq_nonneg (u x))
    --> r : kk i f x * u x ^ 2 ≤ B * u x ^ 2
    have w (k) := sq_nonneg (f x*D i k u x-u x*D i k f x)
    --> w : ∀ (k : Fin 3), 0 ≤ (f x * D i k u x - u x * D i k f x) ^ 2
    simp only [kk,Dmul s h.s,Fin.sum_univ_three] at p r ⊢
    --> p : f x ^ 2 * (D i 0 u x ^ 2 + D i 1 u x ^ 2 + D i 2 u x ^ 2) ≤ A * (D i 0 u x ^ 2 + D i 1 u x ^ 2 + D i 2 u x ^ 2)
    --> r : (D i 0 f x ^ 2 + D i 1 f x ^ 2 + D i 2 f x ^ 2) * u x ^ 2 ≤ B * u x ^ 2
    --> ⊢ (f x * D i 0 u x + u x * D i 0 f x) ^ 2 + (f x * D i 1 u x + u x * D i 1 f x) ^ 2 + (f x * D i 2 u x + u x * D i 2 f x) ^ 2 ≤ 2 * A * (D i 0 u x ^ 2 + D i 1 u x ^ 2 + D i 2 u x ^ 2) + 2 * B * u x ^ 2
    linarith [w 0,w 1,w 2]
  --> k1 : (∑ i, K i fun x => f x * u x) ≤ ∑ i, (2 * A * K i u + 2 * B * N u)
  rw [Finset.sum_add_distrib,←Finset.mul_sum] at k1
  --> k1 : (∑ i, K i fun x => f x * u x) ≤ 2 * A * ∑ i, K i u + ∑ x, 2 * B * N u
  simp [n] at k1 n1
  --> k1 : (∑ i, K i fun x => f x * u x) ≤ 2 * A * ∑ i, K i u + 11 * (2 * B)
  --> n1 : (N fun x => f x * u x) ≤ A
  rw [n] at e
  --> e : |z| ≤ 1 / 4 * ∑ i, K i u + C * 1
  have k2 : ∑ i,K i u≤4*(1+M.groundEnergy+C) := by linarith [neg_abs_le z]
  linarith [le_abs_self Z,mul_le_mul_of_nonneg_left k2 ((sq_nonneg _).trans (a 0)),mul_le_mul (le_abs_self (C-M.groundEnergy)) n1 N0 (abs_nonneg _)]
lemma EL (h:T u) (p:Pauli 6 u) (s:Sm f) (e:∀ x a b,f (x∘Equiv.swap a b)=f x) {b} (j:I (bb f u) b) (t:ℝ) : 0≤Q (fun x=>f x*u x)-2*t*b+t^2*Q u := by
  have S : Sm (fun x=>f x-t) := s.sub contDiff_const
  refine (Q0 (h.mul S) fun a b n z x=>by simp only [e,p a b n z,mul_neg]).trans ((h.mul S).q.le (((h.mul s).q.sub (j.mul _)).add (h.q.mul _)) fun x=>?_)
  --> x : X  ⊢ q (fun x => (f x - t) * u x) x ≤ q (fun x => f x * u x) x - 2 * t * bb f u x + t ^ 2 * q u x
  rw [qm S h.s,qm s h.s]
  --> ⊢ (f x - t) ^ 2 * q u x + (f x - t) * u x * ∑ j, ∑ k, D j k (fun x => f x - t) x * D j k u x + u x ^ 2 / 2 * ∑ j, kk j (fun x => f x - t) x ≤ f x ^ 2 * q u x + f x * u x * ∑ j, ∑ k, D j k f x * D j k u x + u x ^ 2 / 2 * ∑ j, kk j f x - 2 * t * bb f u x + t ^ 2 * q u x
  simp only [bb,kk,D,fderiv_sub_const]; linarith
def ev : List ℚ → ℝ → ℝ | [],_=>0 | a::p,r=>a+r*ev p r
def ad (l a:ℚ) : List ℚ → List ℚ | []=>[a] | b::p=>(a+l*b)::ad l b p
def sh (l:ℚ) : List ℚ → List ℚ | []=>[] | a::p=>ad l a (sh l p)
def lb (h:ℚ) : List ℚ → ℚ | []=>0 | a::p=>a+h*min 0 (lb h p)
lemma ade (l a p r) : ev (ad l a p) r=a+(r+l)*ev p r := by
  induction p generalizing a with
  --> ⊢ ev (ad l a []) r = ↑a + (r + ↑l) * ev [] r
  | nil => simp [ad,ev]
  --> b : ℚ;  h : ∀ (a : ℚ), ev (ad l a p) r = ↑a + (r + ↑l) * ev p r
  --> ⊢ ev (ad l a (b :: p)) r = ↑a + (r + ↑l) * ev (b :: p) r
  | cons b p h => simp [ad,ev,h]; /-> ⊢ ↑a + ↑l * ↑b + r * (↑b + (r + ↑l) * ev p r) = ↑a + (r + ↑l) * (↑b + r * ev p r) -/ ring
lemma she (l p r) : ev (sh l p) (r-l)=ev p r := by
  induction p <;> simp_all [sh,ev,ade]
lemma lbe (h:ℚ) (p) (r:ℝ) (a:0≤r) (b:r≤h) : lb h p≤ev p r := by
  induction p with
  | nil => simp [lb,ev]
  | cons c p e =>
    simp only [lb,ev]; push_cast
    nlinarith [min_le_left (0:ℝ) (lb h p),(min_le_right (0:ℝ) (lb h p)).trans e]
lemma evp (p:List ℚ) (r:ℝ) (a:0≤r) (h:∀ c∈p,0≤c) : 0≤ev p r := by
  induction p with
  --> h : ∀ c ∈ [], 0 ≤ c  ⊢ 0 ≤ ev [] r
  | nil => simp [ev]
  | cons c p e =>
    --> c : ℚ;  e : (∀ c ∈ p, 0 ≤ c) → 0 ≤ ev p r;  h : ∀ c_1 ∈ c :: p, 0 ≤ c_1  ⊢ 0 ≤ ev (c :: p) r
    rw [List.forall_mem_cons] at h
    --> h : 0 ≤ c ∧ ∀ x ∈ p, 0 ≤ x
    exact add_nonneg (by exact_mod_cast h.1) (mul_nonneg a (e h.2))
lemma ck (l u:ℚ) (p) (r:ℝ) (a:l≤r) (b:r≤u) (h:0≤lb (u-l) (sh l p)) : 0≤ev p r := by
  rw [←she l]; /-> ⊢ 0 ≤ ev (sh l p) (r - ↑l) -/ exact le_trans (by exact_mod_cast h) (lbe (u-l) _ _ (by linarith) (by push_cast; /-> ⊢ r - ↑l ≤ ↑u - ↑l -/ linarith))
def LN : List ℚ := [11326876307598403029049/1220703125000000000000000000, -75865399224138790159971/48828125000000000000000000, 2497598187598… (a table of numbers)
def LF : List ℚ := [1642140077890279/4882812500000000000000, -6996583/125000000000, -367214055004951788315804881/12207031250000000000000000,… (a table of numbers)
def NP := ev LN
lemma np0 (r:ℝ) (a:0<r) (b:r≤1/256) : 0≤NP r := ck (0) (1/256) LN r (by push_cast; linarith) (by push_cast; linarith) (by decide +kernel)
lemma np1 (r:ℝ) (a:1/256<r) (b:r≤1/128) : 0≤NP r := ck (1/256) (1/128) LN r (by push_cast; linarith) (by push_cast; linarith) (by decide +kernel)

-- Left out here: 31 repetitive declarations (np2, np3, np4, …, np32).
lemma np33 (r:ℝ) (a:3/4<r) (b:r≤1) : 0≤NP r := ck (3/4) (1) LN r (by push_cast; linarith) (by push_cast; linarith) (by decide +kernel)
lemma np34 (r:ℝ) (a:1<r) (b:r≤2) : 0≤NP r := ck (1) (2) LN r (by push_cast; linarith) (by push_cast; linarith) (by decide +kernel)
lemma np (r:ℝ) (a:0<r) (b:r≤2) : 0≤NP r := by
  by_cases! a' : r≤1/256
  · exact np0 r a a'
  have a := a'
  by_cases! a' : r≤1/128
  · exact np1 r a a'
  have a := a'
  by_cases! a' : r≤5/512
  · exact np2 r a a'
  have a := a'
  by_cases! a' : r≤3/256
  · exact np3 r a a'
  have a := a'
  … (86 more lines like those above)
  have a := a'
  by_cases! a' : r≤1
  · exact np33 r a a'
  have a := a'
  exact np34 r a b

def p0 (s:ℝ) := 1+9.5422*s+0.0102*s^2+49.0928*s^4+2.0438*s^8
def p1 (s:ℝ) := 9.5422+2*0.0102*s+4*49.0928*s^3+8*2.0438*s^7
def F0 (s:ℝ) := 1/p0 s
def F1 (s:ℝ) := -p1 s/p0 s^2
def v0 (s:ℝ) := 0.0645/(s+0.0022)+10.8375+12.4571*s+47.5430*s^3
def v1 (s:ℝ) := -0.0645/(s+0.0022)^2+12.4571+3*47.5430*s^2
lemma rF : Ra F0 F1 := by
  refine ⟨fun s h=>by unfold F0 p0; fun_prop (disch := positivity),fun s h=>?_⟩
  --> s : ℝ;  h : 0 ≤ s  ⊢ HasDerivAt F0 (F1 s) s
  have m (c:ℝ) (n) := (hasDerivAt_pow n s).const_mul c
  --> m : ∀ (c : ℝ) (n : ℕ), HasDerivAt (fun y => c * y ^ n) (c * (↑n * s ^ (n - 1))) s
  have d : HasDerivAt p0 (p1 s) s := ((((((hasDerivAt_id' s).const_mul (9.5422:ℝ)).const_add 1).add (m 0.0102 2)).add (m 49.0928 4)).add (m 2.0438 8)).congr_deriv (by unfold p1; push_cast; /-> ⊢ 9.5422 * 1 + 102e-4 * (2 * s ^ 1) + 49.0928 * (4 * s ^ 3) + 2.0438 * (8 * s ^ 7) = 9.5422 + 2 * 102e-4 * s + 4 * 49.0928 * s ^ 3 + 8 * 2.0438 * s ^ 7 -/ ring)
  exact ((hasDerivAt_const s (1:ℝ)).div d (by unfold p0; positivity)).congr_deriv (by simp [F1])
lemma rv : Ra v0 v1 := by
  refine ⟨fun s h=>by unfold v0; fun_prop (disch := positivity),fun s h=>?_⟩
  --> s : ℝ;  h : 0 ≤ s  ⊢ HasDerivAt v0 (v1 s) s
  exact (((((hasDerivAt_const s (0.0645:ℝ)).div ((hasDerivAt_id' s).add_const 0.0022) (by positivity)).add_const 10.8375).add ((hasDerivAt_id' s).const_mul (12.4571:ℝ))).add ((hasDerivAt_pow 3 s).const_mul (47.5430:ℝ))).congr_deriv (by unfold v1; push_cast; /-> ⊢ (0 * (s + 22e-4) - 645e-4 * 1) / (s + 22e-4) ^ 2 + 12.4571 * 1 + 47.5430 * (3 * s ^ 2) = -645e-4 / (s + 22e-4) ^ 2 + 12.4571 + 3 * 47.5430 * s ^ 2 -/ ring)
lemma Fb (s:ℝ) (h:0 ≤ s) : F0 s^2≤1 := by
  unfold F0 p0; rw [div_pow,div_le_iff₀ (by positivity),←sub_nonneg]; ring_nf; /-> ⊢ 0 ≤ s * (47711 / 2500) + s ^ 2 * (2276849521 / 25000000) + s ^ 3 * (2433261 / 12500000) + s ^ 4 * (2454642601 / 25000000) + s ^ 5 * (1463916613 / 1562500) + s ^ 6 * (1564833 / 1562500) + s ^ 8 * (3772172831 / 1562500) + s ^ 9 * (487558709 / 12500000) + s ^ 10 * (521169 / 12500000) + s ^ 12 * (313549577 / 1562500) + s ^ 16 * (104427961 / 25000000) -/ positivity
lemma Fc (s:ℝ) (h:0 ≤ s) : s*F1 s^2≤1000 := by
  unfold F1 p0 p1; rw [div_pow,←mul_div_assoc,div_le_iff₀ (by positivity),←sub_nonneg]; ring_nf; positivity
def WW (r V:ℝ) := 11.5646*((0.49968*((0.2452-0.2452^2)/r^2+PP 0.2452 v0 v1 (r^2))-V)*F0 (r^2)^2-2*r^2*F1 (r^2)^2)+19.2600
lemma clr (r V:ℝ) (h:0<r) : (WW r (1/r+V)-1/r^2)*(r^2*p0 (r^2)^4*(r^2+0.0022)^2)=(10501706674188672723*r^(70:ℕ)/31250000000000000 - 1247631106411114725047*r^(68:ℕ)/78125000000000000000 - 58707888204819536100517*r^(66:ℕ)/781250000000000000000000 - 1319529083672720041*r^(64:ℕ)/15625000000000000000000 + 31531839307577164611*r^(62:ℕ)/976562500000000 - 3746067642431963314279*r^(60:ℕ)/2441406250000000000 - 12488955141369812207069*r^(58:ℕ)/24414062500000000000000 + … (the rest is mostly numbers)
lemma w1 (r:ℝ) (h:0<r) (l:r≤2) : 1/r^2≤WW r (1/r+(5/(2.36-r)+4/(2.99-r)+2/(3.91-r))) := by
  rw [←sub_nonneg]
  --> ⊢ 0 ≤ WW r (1 / r + (5 / (2.36 - r) + 4 / (2.99 - r) + 2 / (3.91 - r))) - 1 / r ^ 2
  refine nonneg_of_mul_nonneg_left (le_of_le_of_eq ?_ (clr r _ h).symm) (by unfold p0; /-> ⊢ 0 < r ^ 2 * (1 + 9.5422 * r ^ 2 + 102e-4 * (r ^ 2) ^ 2 + 49.0928 * (r ^ 2) ^ 4 + 2.0438 * (r ^ 2) ^ 8) ^ 4 * (r ^ 2 + 22e-4) ^ 2 -/ positivity)
  have g (a b c X Y:ℝ) (_:0<a) (_:0<b) (_:0<c) (h:0≤X*a*b*c-(5*b*c+4*a*c+2*a*b)*Y) : 0≤X-(5/a+4/b+2/c)*Y := by field_simp; /-> ⊢ 0 * a * b * c ≤ X * a * b * c - ((5 * b + a * 4) * c + a * b * 2) * Y -/ linarith
  exact g _ _ _ _ _ (by linarith) (by linarith) (by linarith) ((np r h l).trans_eq (by simp only [NP,LN,ev,p0]; push_cast; ring))
lemma w2 (r:ℝ) (h:0<r) (l:2<r) : 1/r^2≤WW r (1/r+537500) := by
  rw [←sub_nonneg]
  --> ⊢ 0 ≤ WW r (1 / r + 537500) - 1 / r ^ 2
  refine nonneg_of_mul_nonneg_left (le_of_le_of_eq ?_ (clr r _ h).symm) (by unfold p0; positivity)
  have g := evp (sh 2 LF) (r-(2:ℚ)) (by push_cast; linarith) (by decide +kernel)
  --> g : 0 ≤ ev (sh 2 LF) (r - ↑2)  ⊢ (long)
  rw [she] at g
  --> g : 0 ≤ ev LF r  ⊢ (long)
  exact g.trans_eq (by simp only [LF,ev,p0]; push_cast; ring)
def cc : Space := !₂[-0.541,0.087,1.955]
def c1 : Space := !₂[-0.135,-1.175,0]
def c2 : Space := !₂[0.226,2.221,0]
def c3 : Space := !₂[-0.541,0.087,-1.955]
def c4 : Space := !₂[0.852,-3.178,0]
def HH (z:Space) := 0.00002*(1/‖z-c1‖^2+1/‖z-c2‖^2+1/‖z-c3‖^2+1/‖z-c4‖^2)
lemma point (z:Space) (n:z≠cc) : 1/‖z-cc‖^2≤WW ‖z-cc‖ (At z-HH z) := by
  have h := norm_pos_iff.2 (sub_ne_zero.2 n)
  --> h : 0 < ‖z - cc‖
  have m (r a b:ℝ) (l:a≤b) : WW r b≤WW r a := by unfold WW; /-> ⊢ 11.5646 * ((0.49968 * ((0.2452 - 0.2452 ^ 2) / r ^ 2 + PP 0.2452 v0 v1 (r ^ 2)) - b) * F0 (r ^ 2) ^ 2 - 2 * r ^ 2 * F1 (r ^ 2) ^ 2) + 19.2600 ≤ 11.5646 * ((0.49968 * ((0.2452 - 0.2452 ^ 2) / r ^ 2 + PP 0.2452 v0 v1 (r ^ 2)) - a) * F0 (r ^ 2) ^ 2 - 2 * r ^ 2 * F1 (r ^ 2) ^ 2) + 19.2600 -/ gcongr
  have e : At z=5/‖z-c1‖+(4/‖z-c2‖+(1/‖z-c3‖+(1/‖z-cc‖+(1/‖z-c4‖+0)))) := rfl
  by_cases! l:‖z-cc‖≤2
  --> l : ‖z - cc‖ ≤ 2
  · refine (w1 _ h l).trans (m _ _ _ ?_)
    --> ⊢ At z - HH z ≤ 1 / ‖z - cc‖ + (5 / (2.36 - ‖z - cc‖) + 4 / (2.99 - ‖z - cc‖) + 2 / (3.91 - ‖z - cc‖))
    have g (c:Space) (Z R:ℝ) (a:0≤Z ∧ 2<R ∧ R^2≤‖c-cc‖^2) : Z/‖z-c‖≤Z/(R-‖z-cc‖) := by
      apply div_le_div_of_nonneg_left a.1 (by linarith [a.2.1])
      --> ⊢ R - ‖z - cc‖ ≤ ‖z - c‖
      linarith [le_of_sq_le_sq a.2.2 (norm_nonneg _),norm_sub_le_norm_sub_add_norm_sub c z cc,norm_sub_rev c z]
    have := g c1 5 2.36 (by rw [ns]; simp [cc,c1]; /-> ⊢ 2 < 2.36 ∧ 2.36 ^ 2 ≤ (-0.135 + 0.541) ^ 2 + (-1.175 - 87e-3) ^ 2 + 1.955 ^ 2 -/ norm_num)
    --> this : 5 / ‖z - c1‖ ≤ 5 / (2.36 - ‖z - cc‖)
    have := g c2 4 2.99 (by rw [ns]; simp [cc,c2]; /-> ⊢ 2 < 2.99 ∧ 2.99 ^ 2 ≤ (0.226 + 0.541) ^ 2 + (2.221 - 87e-3) ^ 2 + 1.955 ^ 2 -/ norm_num)
    --> this : 4 / ‖z - c2‖ ≤ 4 / (2.99 - ‖z - cc‖)
    have := g c3 1 3.91 (by rw [ns]; simp [cc,c3]; /-> ⊢ 2 < 3.91 ∧ 3.91 ^ 2 ≤ (-1.955 - 1.955) ^ 2 -/ norm_num)
    --> this : 1 / ‖z - c3‖ ≤ 1 / (3.91 - ‖z - cc‖)
    have := g c4 1 3.91 (by rw [ns]; simp [cc,c4]; /-> ⊢ 2 < 3.91 ∧ 3.91 ^ 2 ≤ (0.852 + 0.541) ^ 2 + (-3.178 - 87e-3) ^ 2 + 1.955 ^ 2 -/ norm_num)
    --> this : 1 / ‖z - c4‖ ≤ 1 / (3.91 - ‖z - cc‖)
    have : 0≤HH z := by unfold HH; /-> ⊢ 0 ≤ 2e-5 * (1 / ‖z - c1‖ ^ 2 + 1 / ‖z - c2‖ ^ 2 + 1 / ‖z - c3‖ ^ 2 + 1 / ‖z - c4‖ ^ 2) -/ positivity
    linarith [show 2/(3.91-‖z-cc‖)=2*(1/(3.91-‖z-cc‖)) by ring]
  --> l : 2 < ‖z - cc‖
  · refine (w2 _ h l).trans (m _ _ _ ?_)
    --> ⊢ At z - HH z ≤ 1 / ‖z - cc‖ + 537500
    have g (Z c) := amg Z ‖z-c‖ (1/50000) (by norm_num)
    --> g : ∀ (Z : ℝ) (c : Space), Z / ‖z - c‖ ≤ 1 / 50000 * (1 / ‖z - c‖ ^ 2) + Z ^ 2 / (4 * (1 / 50000))
    unfold HH; /-> ⊢ At z - 2e-5 * (1 / ‖z - c1‖ ^ 2 + 1 / ‖z - c2‖ ^ 2 + 1 / ‖z - c3‖ ^ 2 + 1 / ‖z - c4‖ ^ 2) ≤ 1 / ‖z - cc‖ + 537500 -/ linarith [g 5 c1,g 4 c2,g 1 c3,g 1 c4]

def ff (i:Fin 11) (x:X) := F0 (‖x i-cc‖^2)
lemma fs (i) : Sm (ff i) := rF.sm (co i cc)
lemma fd (j) : D j k (ff i) x=if j=i then 2*F1 (‖x i-cc‖^2)*(x i-cc) k else 0 := by
  split_ifs with n
  --> n : j = i  ⊢ D j k (ff i) x = 2 * F1 (‖x i - cc‖ ^ 2) * (x i - cc).ofLp k
  · rw [n]; /-> ⊢ D i k (ff i) x = 2 * F1 (‖x i - cc‖ ^ 2) * (x i - cc).ofLp k -/ exact rF.dd (co i cc)
  --> n : ¬j = i  ⊢ D j k (ff i) x = 0
  · apply Dline (fs i); /-> ⊢ HasDerivAt (fun t => ff i (x + t • ee j k)) 0 0 -/ simpa [ff,ee,Ne.symm n] using hasDerivAt_const (0:ℝ) (ff i x)
lemma fk (j) : kk j (ff i) x=if j=i then 4*(‖x i-cc‖^2*F1 (‖x i-cc‖^2)^2) else 0 := by
  simp only [kk,fd,Fin.sum_univ_three]; generalize F1 _=a; rw [ns]; /-> a : ℝ  ⊢ (if j = i then 2 * a * (x i - cc).ofLp 0 else 0) ^ 2 + (if j = i then 2 * a * (x i - cc).ofLp 1 else 0) ^ 2 + (if j = i then 2 * a * (x i - cc).ofLp 2 else 0) ^ 2 = if j = i then 4 * (((x i - cc).ofLp 0 ^ 2 + (x i - cc).ofLp 1 ^ 2 + (x i - cc).ofLp 2 ^ 2) * a ^ 2) else 0 -/ split_ifs <;> ring
lemma one (h:T u) (p:Pauli 6 u) (n:N u=1) (i) : ∃ b z,I (bb (fun x=>ff i x*ff i x) u) b ∧ I (fun x=>1/‖x i-cc‖^2*u x^2) z ∧ z≤11.5646*b+19.2600 := by
  have H := h.mul (fs i)
  --> H : T fun x => ff i x * u x
  have io := ion (i:=i) H fun a b A B n s x=>by simp [ff,p a b n s,Equiv.swap_apply_of_ne_of_ne A.symm B.symm]
  --> io : ((K i fun x => ff i x * u x) / 2 - mean (fun x => At (x i)) fun x => ff i x * u x) ≤ Q fun x => ff i x * u x
  have G := ii (h.w (f:=fun x=>‖x i-cc‖^2*F1 (‖x i-cc‖^2)^2) (by unfold F1 p0 p1; /-> ⊢ Continuous fun x => ‖x i - cc‖ ^ 2 * (-(9.5422 + 2 * 102e-4 * ‖x i - cc‖ ^ 2 + 4 * 49.0928 * (‖x i - cc‖ ^ 2) ^ 3 + 8 * 2.0438 * (‖x i - cc‖ ^ 2) ^ 7) / (1 + 9.5422 * ‖x i - cc‖ ^ 2 + 102e-4 * (‖x i - cc‖ ^ 2) ^ 2 + 49.0928 * (‖x i - cc‖ ^ 2) ^ 4 + 2.0438 * (‖x i - cc‖ ^ 2) ^ 8) ^ 2) ^ 2 -/ fun_prop (disch := intros; /-> x✝ : X  ⊢ (1 + 9.5422 * ‖x✝ i - cc‖ ^ 2 + 102e-4 * (‖x✝ i - cc‖ ^ 2) ^ 2 + 49.0928 * (‖x✝ i - cc‖ ^ 2) ^ 4 + 2.0438 * (‖x✝ i - cc‖ ^ 2) ^ 8) ^ 2 ≠ 0 -/ positivity)))
  --> G : I (fun x => ‖x i - cc‖ ^ 2 * F1 (‖x i - cc‖ ^ 2) ^ 2 * u x ^ 2) (∫ (x : X), ‖x i - cc‖ ^ 2 * F1 (‖x i - cc‖ ^ 2) ^ 2 * u x ^ 2)
  have P := ii (H.w (f:=fun x=>PP 0.2452 v0 v1 (‖x i-cc‖^2)) (by unfold PP v0 v1; /-> ⊢ Continuous fun x => (3 - 2 * 0.2452) * (645e-4 / (‖x i - cc‖ ^ 2 + 22e-4) + 10.8375 + 12.4571 * ‖x i - cc‖ ^ 2 + 47.5430 * (‖x i - cc‖ ^ 2) ^ 3) + 2 * ‖x i - cc‖ ^ 2 * (-645e-4 / (‖x i - cc‖ ^ 2 + 22e-4) ^ 2 + 12.4571 + 3 * 47.5430 * (‖x i - cc‖ ^ 2) ^ 2) - ‖x i - cc‖ ^ 2 * (645e-4 / (‖x i - cc‖ ^ 2 + 22e-4) + 10.8375 + 12.4571 * ‖x i - cc‖ ^ 2 + 47.5430 * (‖x i - cc‖ ^ 2) ^ 3) ^ 2 -/ fun_prop (disch := intros; positivity)))
  --> P : I (fun x => PP 0.2452 v0 v1 (‖x i - cc‖ ^ 2) * (ff i x * u x) ^ 2) (∫ (x : X), PP 0.2452 v0 v1 (‖x i - cc‖ ^ 2) * (ff i x * u x) ^ 2)
  obtain ⟨z,Z,_⟩ := hardy h (co i cc)
  --> z : ℝ;  Z : I (fun x => 1 / ‖x i - cc‖ ^ 2 * u x ^ 2) z;  right✝ : z ≤ 4 * K i u
  obtain ⟨w,W,l⟩ := hard H rv (co i cc) 0.2452 (by norm_num) (by norm_num) (by intros; unfold v0; positivity) P
  --> w : ℝ;  W : I (fun x => 1 / ‖x i - cc‖ ^ 2 * (ff i x * u x) ^ 2) w
  --> l : (0.2452 - 0.2452 ^ 2) * w + ∫ (x : X), PP 0.2452 v0 v1 (‖x i - cc‖ ^ 2) * (ff i x * u x) ^ 2 ≤ K i fun x => ff i x * u x
  choose y Y m using fun c=>hardy H (co i c)
  --> y : Space → ℝ;  Y : ∀ (c : Space), I (fun x => 1 / ‖x i - c‖ ^ 2 * (ff i x * u x) ^ 2) (y c)
  --> m : ∀ (c : Space), y c ≤ 4 * K i fun x => ff i x * u x
  refine ⟨_,z,(H.q.sub (G.mul 2)).eq fun x=>?_,Z,?_⟩
  --> x : X
  --> ⊢ q (fun x => ff i x * u x) x - 2 * (‖x i - cc‖ ^ 2 * F1 (‖x i - cc‖ ^ 2) ^ 2 * u x ^ 2) = bb (fun x => ff i x * ff i x) u x
  · rw [qm (fs i) h.s]
    --> ⊢ ff i x ^ 2 * q u x + ff i x * u x * ∑ j, ∑ k, D j k (ff i) x * D j k u x + u x ^ 2 / 2 * ∑ j, kk j (ff i) x - … = bb (fun x => ff i x * ff i x) u x
    simp only [bb,fk,Dmul (fs i) (fs i),add_mul,mul_assoc,Finset.sum_add_distrib,←Finset.mul_sum,Finset.sum_ite_eq',Finset.mem_univ,if_true]; /-> ⊢ ff i x ^ 2 * q u x + ff i x * (u x * …) + u x ^ 2 / 2 * (4 * (‖x i - cc‖ ^ 2 * F1 (‖x i - cc‖ ^ 2) ^ 2)) - 2 * (‖x i - cc‖ ^ 2 * (F1 (‖x i - cc‖ ^ 2) ^ 2 * u x ^ 2)) = ff i x * (ff i x * q u x) + u x / 2 * (ff i x * ∑ i_1, ∑ i_2, D i_1 i_2 (ff i) x * D i_1 i_2 u x + ff i x * ∑ i_1, ∑ i_2, D i_1 i_2 (ff i) x * D i_1 i_2 u x) -/ ring
  --> ⊢ z ≤ 11.5646 * ((Q fun x => ff i x * u x) - 2 * ∫ (x : X), ‖x i - cc‖ ^ 2 * F1 (‖x i - cc‖ ^ 2) ^ 2 * u x ^ 2) + 19.2600
  have := Z.ae ((((((((W.mul (0.2452-0.2452^2)).add P).mul 0.49968).add (((((Y c1).add (Y c2)).add (Y c3)).add (Y c4)).mul 0.00002)).sub ((sla i).itg H)).sub (G.mul 2)).mul 11.5646).add (h.n.mul 19.2600)) (by
    filter_upwards [show ∀ᵐ x:X,x i≠cc from Measure.ae_eval_ne (fun _:Fin 11=>(volume:Measure Space)) i cc] with x ne
    --> x : X;  ne : x i ≠ cc  ⊢ (long)
    have := mul_le_mul_of_nonneg_right (point _ ne) (sq_nonneg (u x))
    --> this : 1 / ‖x i - cc‖ ^ 2 * u x ^ 2 ≤ WW ‖x i - cc‖ (At (x i) - HH (x i)) * u x ^ 2  ⊢ (long)
    unfold ff; unfold HH at this; unfold WW at this; /-> this : 1 / ‖x i - cc‖ ^ 2 * u x ^ 2 ≤ (11.5646 * ((0.49968 * ((0.2452 - 0.2452 ^ 2) / ‖x i - cc‖ ^ 2 + PP 0.2452 v0 v1 (‖x i - cc‖ ^ 2)) - (At (x i) - 2e-5 * (1 / ‖x i - c1‖ ^ 2 + 1 / ‖x i - c2‖ ^ 2 + 1 / ‖x i - c3‖ ^ 2 + 1 / ‖x i - c4‖ ^ 2))) * F0 (‖x i - cc‖ ^ 2) ^ 2 - 2 * ‖x i - cc‖ ^ 2 * F1 (‖x i - cc‖ ^ 2) ^ 2) + 19.2600) * u x ^ 2  ⊢ (long) -/ linear_combination this)
  --> this : z ≤ 11.5646 * ((0.49968 * ((0.2452 - 0.2452 ^ 2) * w + ∫ (x : X), PP 0.2452 v0 v1 (‖x i - cc‖ ^ 2) * (ff i x * u x) ^ 2) + 2e-5 * (y c1 + y c2 + y c3 + y c4) - mean (fun x => At (x i)) fun x => ff i x * u x) - 2 * ∫ (x : X), ‖x i - cc‖ ^ 2 * F1 (‖x i - cc‖ ^ 2) ^ 2 * u x ^ 2) + 19.2600 * N u
  linarith [m c1,m c2,m c3,m c4]
def GG (x:X) := ∑ i,ff i x*ff i x
lemma gs : Sm GG := ContDiff.sum fun i _=>(fs i).mul (fs i)
lemma gd : D i k GG x=∑ j,D i k (fun x=>ff j x*ff j x) x := by
  unfold D GG; rw [fderiv_fun_sum fun j _=>df ((fs j).mul (fs j)) x]; /-> ⊢ (∑ i, fderiv ℝ (fun x => ff i x * ff i x) x) (ee i k) = ∑ j, (fderiv ℝ (fun x => ff j x * ff j x) x) (ee i k) -/ simp
lemma upper : ∃ e>0,∀ u,M.IsState u → M.energy u≤M.groundEnergy+e → mean (fun x=>∑ i,1/‖x i-cc‖^2) u≤11*19.2600+0.0005 := by
  obtain ⟨C,C0,c⟩ := bnd gs (11^2) (16*1000) (fun x=>by
    --> x : X  ⊢ GG x ^ 2 ≤ 11 ^ 2
    apply pow_le_pow_left₀ (Finset.sum_nonneg fun _ _=>mul_self_nonneg _)
    --> ⊢ GG x ≤ 11
    exact (Finset.sum_le_sum (g:=fun _=>1) fun i _=>by rw [←sq]; exact Fb _ (sq_nonneg _)).trans (by simp)) (fun i x=>by
    --> i : Fin 11;  x : X  ⊢ kk i GG x ≤ 16 * 1000
    have d (k) : D i k GG x=2*ff i x*D i k (ff i) x := by
      rw [gd,Fintype.sum_eq_single i fun j n=>by simp [Dmul (fs j) (fs j),fd,n.symm],Dmul (fs i) (fs i)]; /-> ⊢ ff i x * D i k (ff i) x + ff i x * D i k (ff i) x = 2 * ff i x * D i k (ff i) x -/ ring
    have e : kk i GG x=(2*ff i x)^2*kk i (ff i) x := by simp only [kk,d,mul_pow,Finset.mul_sum]
    rw [e,fk,if_pos rfl,ff]
    --> ⊢ (2 * F0 (‖x i - cc‖ ^ 2)) ^ 2 * (4 * (‖x i - cc‖ ^ 2 * F1 (‖x i - cc‖ ^ 2) ^ 2)) ≤ 16 * 1000
    linarith [mul_le_mul (Fb _ (sq_nonneg ‖x i-cc‖)) (Fc _ (sq_nonneg ‖x i-cc‖)) (by positivity) zero_le_one])
  --> C : ℝ;  C0 : C > 0;  c : ∀ (u : X → ℝ), T u → N u = 1 → Q u ≤ 1 → (Q fun x => GG x * u x) ≤ C
  obtain ⟨t,ht⟩ : ∃ t,t=1000000*(C+1) := ⟨_,rfl⟩
  have t0 : 0<t := by linarith
  refine ⟨min 1 (1/t^2),by positivity,fun u ⟨s,k,p,n⟩ l=>?_⟩
  --> u : (Fin 11 → Space) → ℝ;  x✝ : M.IsState u;  l : M.energy u ≤ M.groundEnergy + min 1 (1 / t ^ 2)
  --> s : ContDiff ℝ (↑⊤) u;  k : HasCompactSupport u;  p : M.Allowed u
  --> n : ∫ (x : Fin 11 → Space), u x ^ 2 = 1
  have h : T u := ⟨s,k⟩
  have L : Q u≤ min 1 (1/t^2) := by rw [Q,N,n]; /-> ⊢ M.energy u - M.groundEnergy * 1 ≤ min 1 (1 / t ^ 2) -/ linarith
  rw [le_min_iff,le_div_iff₀ (by positivity)] at L
  --> L : Q u ≤ 1 ∧ Q u * t ^ 2 ≤ 1
  choose b z B Z m using one h p n
  --> b z : Fin 11 → ℝ;  B : ∀ (i : Fin 11), I (bb (fun x => ff i x * ff i x) u) (b i)
  --> Z : ∀ (i : Fin 11), I (fun x => 1 / ‖x i - cc‖ ^ 2 * u x ^ 2) (z i)
  --> m : ∀ (i : Fin 11), z i ≤ 11.5646 * b i + 19.2600
  have J : I (bb GG u) (∑ i,b i) := (I.sum B).eq fun x=>by
    --> x : X  ⊢ ∑ i, bb (fun x => ff i x * ff i x) u x = bb GG u x
    simp only [bb,gd,Finset.sum_add_distrib,←Finset.mul_sum,GG,Finset.sum_mul]
    --> ⊢ ∑ x_1, ff x_1 x * ff x_1 x * q u x + u x / 2 * ∑ i, ∑ j, ∑ k, D j k (fun x => ff i x * ff i x) x * D j k u x = ∑ i, ff i x * ff i x * q u x + u x / 2 * ∑ x_1, ∑ x_2, ∑ i, D x_1 x_2 (fun x => ff i x * ff i x) x * D x_1 x_2 u x
    congr 2; rw [Finset.sum_comm]; /-> ⊢ ∑ y, ∑ x_1, ∑ k, D y k (fun x => ff x_1 x * ff x_1 x) x * D y k u x = … -/ exact Finset.sum_congr rfl fun _ _=>Finset.sum_comm
  have E := EL h p gs (fun x a b=>Fintype.sum_equiv (Equiv.swap a b) _ _ fun _=>rfl) J t
  --> E : 0 ≤ (Q fun x => GG x * u x) - 2 * t * ∑ i, b i + t ^ 2 * Q u
  have b1 : ∑ i,b i≤1/1000000 := le_of_mul_le_mul_left (by linarith [c u h n L.1,L.2]) t0
  simp only [mean,Finset.sum_mul]; rw [(I.sum Z).2]
  --> ⊢ ∑ i, z i ≤ 11 * 19.2600 + 5e-4
  refine (Finset.sum_le_sum fun i _=>m i).trans ?_
  --> ⊢ ∑ i, (11.5646 * b i + 19.2600) ≤ 11 * 19.2600 + 5e-4
  rw [Finset.sum_add_distrib,←Finset.mul_sum]; simp; /-> ⊢ 11.5646 * ∑ i, b i + 11 * 19.2600 ≤ 11 * 19.2600 + 5e-4 -/ linarith
lemma fin (A:(X → ℝ) → ℝ) (U:ℝ) (U0:0≤U) (p:∀ u,0≤A u) (h:∃ e>0,∀ u,M.IsState u → M.energy u≤M.groundEnergy+e → A u≤U) : 0≤M.groundValue A ∧ M.groundValue A≤U := by
  refine ⟨Real.sSup_nonneg' ⟨0,⟨1,one_pos,fun u _ _=>p u⟩,le_rfl⟩,?_⟩
  --> ⊢ M.groundValue A ≤ U
  by_cases n:∃ u,M.IsState u
  --> n : ∃ u, M.IsState u
  · obtain ⟨e,e0,h⟩ := h
    --> e : ℝ;  e0 : e > 0
    --> h : ∀ (u : (Fin 11 → Space) → ℝ), M.IsState u → M.energy u ≤ M.groundEnergy + e → A u ≤ U
    refine Real.sSup_le (fun a ⟨d,d0,g⟩=>?_) U0
    --> a : ℝ
    --> x✝ : a ∈ {a | ∃ ε > 0, ∀ (ψ : (Fin 11 → Space) → ℝ), M.IsState ψ → M.energy ψ ≤ M.groundEnergy + ε → a ≤ A ψ}
    --> d : ℝ;  d0 : d > 0
    --> g : ∀ (ψ : (Fin 11 → Space) → ℝ), M.IsState ψ → M.energy ψ ≤ M.groundEnergy + d → a ≤ A ψ  ⊢ a ≤ U
    obtain ⟨_,⟨u,s,rfl⟩,l⟩ := Real.lt_sInf_add_pos (Set.Nonempty.image M.energy (s:={u|M.IsState u}) n) (lt_min e0 d0)
    --> u : (Fin 11 → Space) → ℝ;  s : u ∈ {u | M.IsState u}
    --> l : M.energy u < sInf (M.energy '' {u | M.IsState u}) + min e d
    change _<M.groundEnergy+_ at l
    --> l : M.energy u < M.groundEnergy + min e d
    exact (g u s (by linarith [min_le_right e d])).trans (h u s (by linarith [min_le_left e d]))
  --> n : ¬∃ u, M.IsState u
  · push Not at n
    --> n : ∀ (u : (Fin 11 → Space) → ℝ), ¬M.IsState u
    simpa [Particles.groundValue,n,show ∃ e:ℝ,0<e from ⟨1,one_pos⟩] using U0
theorem main : Facts → Claim (0) ∧ ¬Claim (211.8610) := by
  have h : 0≤quantity ∧ quantity≤11*19.2600+0.0005 := fin _ _ (by norm_num) (fun u=>by unfold mean; positivity) upper
  exact fun _=>⟨h.1,by unfold Claim; /-> x✝ : Facts  ⊢ ¬211.8610 ≤ quantity -/ linarith [h.2]⟩
```
